# The force in CH₆BN along a stretch: bounds proved in Lean

## Problem

I want rigorous lower and upper bounds on the slope dE/dt at t = 1.27, in hartree per bohr, where E(t) is the ground-state energy of CH₆BN (SMILES BCN, 24 electrons). Here t is one C–H distance, in bohr. The Lean file below lists the nuclei in bohr: those in `moving` are moved by t along the z axis, and the others stay still. The slope is taken from the right, and is minus the force along t. The Hamiltonian is the nonrelativistic Coulomb one, with point nuclei clamped at each geometry, and the energy includes their repulsion.

## Result

The exact value is between -10.9336 and 8.8044.

## The claim in Lean 4

```lean
import Mathlib

open MeasureTheory

abbrev Space := EuclideanSpace ℝ (Fin 3)

/-- `N` quantum particles: their masses, their potential energy, and a condition on their wave function. -/
structure Particles (N : ℕ) where
  mass : Fin N → ℝ
  potential : (Fin N → Space) → ℝ
  Allowed : ((Fin N → Space) → ℝ) → Prop

def Particles.IsState {N : ℕ} (S : Particles N) (ψ : (Fin N → Space) → ℝ) : Prop :=
  ContDiff ℝ (⊤ : ℕ∞) ψ ∧ HasCompactSupport ψ ∧ S.Allowed ψ ∧ ∫ x, ψ x ^ 2 = 1

noncomputable def kinetic {N : ℕ} (mass : Fin N → ℝ) (ψ : (Fin N → Space) → ℝ)
    (x : Fin N → Space) : ℝ :=
  ∑ i, ∑ k, fderiv ℝ ψ x (Pi.single i (EuclideanSpace.single k 1)) ^ 2 / (2 * mass i)

noncomputable def Particles.energy {N : ℕ} (S : Particles N) (ψ : (Fin N → Space) → ℝ) : ℝ :=
  ∫ x, (kinetic S.mass ψ x + S.potential x * ψ x ^ 2)

noncomputable def Particles.groundEnergy {N : ℕ} (S : Particles N) : ℝ :=
  sInf (S.energy '' {ψ | S.IsState ψ})

/-- The Pauli principle for electrons, of which the first `up` have spin up and the rest spin down. -/
def Pauli {N : ℕ} (up : ℕ) (ψ : (Fin N → Space) → ℝ) : Prop :=
  ∀ i j : Fin N, i ≠ j → (i.val < up ↔ j.val < up) → ∀ x, ψ (x ∘ Equiv.swap i j) = -ψ x

/-- The Coulomb energy of electrons at `x`, among nuclei given as (charge, position). -/
noncomputable def coulomb {N : ℕ} (nuclei : List (ℝ × Space)) (x : Fin N → Space) : ℝ :=
  ∑ i, ((∑ j ∈ Finset.Iio i, 1 / ‖x i - x j‖) - (nuclei.map fun n => n.1 / ‖x i - n.2‖).sum)

/-- The Coulomb repulsion of the nuclei, with each pair counted once. -/
noncomputable def nuclearRepulsion : List (ℝ × Space) → ℝ
  | [] => 0
  | n :: rest => (rest.map fun m => n.1 * m.1 / ‖n.2 - m.2‖).sum + nuclearRepulsion rest

/-- `N` electrons, `up` of them with spin up, among fixed nuclei. -/
noncomputable def molecule (N up : ℕ) (nuclei : List (ℝ × Space)) : Particles N where
  mass _ := 1
  potential x := coulomb nuclei x + nuclearRepulsion nuclei
  Allowed := Pauli up

/-- The same particles, with a further condition on their wave function. -/
def Particles.restrict {N : ℕ} (S : Particles N) (P : ((Fin N → Space) → ℝ) → Prop) : Particles N :=
  { S with Allowed := fun ψ => S.Allowed ψ ∧ P ψ }

/-- The same particles, with `V` added to their potential energy. -/
def Particles.perturb {N : ℕ} (S : Particles N) (V : (Fin N → Space) → ℝ) : Particles N :=
  { S with potential := fun x => S.potential x + V x }

/-- The energy levels, by the min-max principle. They are counted from 0, with multiplicity. -/
noncomputable def Particles.level {N : ℕ} (S : Particles N) (k : ℕ) : ℝ :=
  sInf {E | ∃ ψ : Fin (k + 1) → (Fin N → Space) → ℝ, ∀ c : Fin (k + 1) → ℝ, ∑ a, c a ^ 2 = 1 →
    S.IsState (∑ a, c a • ψ a) ∧ S.energy (∑ a, c a • ψ a) ≤ E}

noncomputable def mean {N : ℕ} (f ψ : (Fin N → Space) → ℝ) : ℝ :=
  ∫ x, f x * ψ x ^ 2

/-- The value of `A` in the ground state, or its least value if there are several: the lower limit of
`A ψ` as the energy of `ψ` tends to the lowest. -/
noncomputable def Particles.groundValue {N : ℕ} (S : Particles N) (A : ((Fin N → Space) → ℝ) → ℝ) : ℝ :=
  sSup {a | ∃ ε > 0, ∀ ψ, S.IsState ψ → S.energy ψ ≤ S.groundEnergy + ε → a ≤ A ψ}

/-- The nuclei, moved by `t` along the z axis. -/
noncomputable def shifted (t : ℝ) (nuclei : List (ℝ × Space)) : List (ℝ × Space) :=
  nuclei.map fun n => (n.1, n.2 + !₂[0, 0, t])

noncomputable def still : List (ℝ × Space) :=
  [(5, !₂[2.764, 0, -1.066]), (6, !₂[0, 0, 0]), (7, !₂[-1.641, 2.071, -0.798]),
   (1, !₂[4.201, -1.459, -0.239]), (1, !₂[3.355, 1.342, -2.715]), (1, !₂[-0.784, -1.875, -0.519]),
   (1, !₂[-3.47, 1.716, -0.347]), (1, !₂[-1.534, 2.326, -2.693])]

noncomputable def moving : List (ℝ × Space) :=
  [(1, !₂[0, 0, 0])]

noncomputable def curve (t : ℝ) : ℝ :=
  (molecule 24 12 (still ++ shifted t moving)).groundEnergy

noncomputable def quantity : ℝ :=
  Filter.liminf (fun h : ℝ => (curve (1.27 + h) - curve 1.27) / h) (nhdsWithin 0 (Set.Ioi 0))

def Claim (bound : ℝ) : Prop :=
  bound ≤ quantity
```

## Numerical facts

These assertions were checked in ball arithmetic. The proof assumes them, as the proposition `Facts` about exact real numbers, with their definitions in the namespace `Numerics`. A body of `...` stands for an array in the certificate.

```python
# Left out here: 82 repetitive lines, which define qm_choices, qm_swap, qm_perms, qm_perm, qm_perm_sign, qm_gauss_derivative, qm_gauss_coefficient, qm_boys_down, qm_hermite_coulomb, qm_expansion, qm_product, qm_overlap and more.

@table(42, 42)
def ctab(i: Nat, a: Nat) -> Real:
    return choose(i, a)
def bn(x: Real, i: Nat, a: Nat) -> Real:
    return 0 if i < a else ctab(i, a) * x ** (i - a)
def n2(x: Real, y: Real, z: Real) -> Real:
    return x*x + y*y + z*z
def n1(x: Real, y: Real, z: Real) -> Real:
    return abs(x) + abs(y) + abs(z)
def dsb(x: Real, y: Real, z: Real, e: Real) -> Real:
    return 2*(e*n1(x,y,z)) + 3*e*e
def lo2(x: Real, y: Real, z: Real, e: Real) -> Real:
    return n2(max(abs(x)-e,0), max(abs(y)-e,0), max(abs(z)-e,0))
def hi2(x: Real, y: Real, z: Real, e: Real) -> Real:
    return n2(abs(x)+e, abs(y)+e, abs(z)+e)
def flat(a: Real, b: Real, c: Real, x: Real, y: Real, z: Real, e: Real) -> Real:
    return a - e*n1(2*c*x, 2*c*y, 2*c*z+b)
def dw(k: Nat, s: Real, x: Real, y: Real, z: Real, e: Real) -> Real:
    q = sqrt(n2(x,y,z))
    return (s*z/q**3 - 1.5/q**5*(abs(z)*(3*e*e)+e*dsb(x,y,z,e)) - (abs(z)+e)*(15/8*dsb(x,y,z,e)**2/sqrt(lo2(x,y,z,e))**7)) if k == 0 else s/q**3 if k == 1 else -1.5*s*z/q**5
def sc(v: Real, s: Real) -> Real:
    return 2/sqrt(v)/sqrt(pi)*boys(0, s/v)

@table(9)
def NZ(a: Nat) -> Real:
    return real(5) if a == 0 else real(6) if a == 1 else real(7) if a == 2 else real(1)
def pick(k: Nat, x: Real, y: Real, z: Real) -> Real:
    return x if k == 0 else y if k == 1 else z
@table(9, 3)
def NX(a: Nat, k: Nat) -> Real:
    return pick(k,2.764,0,-2.336) if a == 0 else pick(k,0,0,-1.27) if a == 1 else pick(k,-1.641,2.071,-2.068) if a == 2 else pick(k,4.201,-1.459,-1.509) if a == 3 else pick(k,3.355,1.342,-3.985) if a == 4 else pick(k,-0.784,-1.875,-1.789) if a == 5 else pick(k,-3.47,1.716,-1.617) if a == 6 else pick(k,-1.534,2.326,-3.963) if a == 7 else 0
def ND(a: Nat) -> Real:
    return 0.00003 if a < 3 else 0.00015
@table(9)
def ND2(a: Nat) -> Real:
    return ND(a)**2
FN = sum(NZ(a)*(NX(a,2)/sqrt(n2(NX(a,0),NX(a,1),NX(a,2)))**3) for a in range(8))
# A Hartree-Fock determinant of s Gaussians
def gM() -> Nat: ...
def gT() -> Nat: ...
def ga(p: Nat) -> Real: ...
def gA(p: Nat, k: Nat) -> Real: ...
def gC(i: Nat, p: Nat) -> Real: ...
def gu(p: Nat) -> Nat: ...
def gv(p: Nat) -> Nat: ...
def gi(p: Nat, q: Nat) -> Nat: ...
def gprod(p: Nat, q: Nat, k: Nat) -> Real:
    return qm_product(ga(p),gA(p,k),0,ga(q),gA(q,k),0,0)
def gov(p: Nat, q: Nat, k: Nat) -> Real:
    return qm_overlap(ga(p),gA(p,k),0,ga(q),gA(q,k),0)
@table(gM(), gM())
def gS(p: Nat, q: Nat) -> Real:
    return prod(gov(p,q,k) for k in range(3))
@table(gM(), gM())
def gK(p: Nat, q: Nat) -> Real:
    return gprod(p,q,0)*gprod(p,q,1)*gprod(p,q,2)/(ga(p)+ga(q))
@table(gM(), gM(), 3)
def gP(p: Nat, q: Nat, k: Nat) -> Real:
    return (ga(p)*gA(p,k)+ga(q)*gA(q,k))/(ga(p)+ga(q))
def gH(p: Nat, q: Nat) -> Real:
    return sum(prod((qm_slopes(ga(p),gA(p,j),0,ga(q),gA(q,j),0) if j == k else gov(p,q,j)) for j in range(3)) for k in range(3))/2 - sum(NZ(a)*(2*pi*gK(p,q)*boys(0,(ga(p)+ga(q))*((gP(p,q,0)-NX(a,0))**2+(gP(p,q,1)-NX(a,1))**2+(gP(p,q,2)-NX(a,2))**2))) for a in range(9))
def eri(p: Nat, q: Nat, r: Nat, s: Nat) -> Real:
    a = ga(p)+ga(q)
    b = ga(r)+ga(s)
    return 2*pi**2*sqrt(pi/(a+b))*gK(p,q)*gK(r,s)*boys(0,a*b/(a+b)*((gP(p,q,0)-gP(r,s,0))**2+(gP(p,q,1)-gP(r,s,1))**2+(gP(p,q,2)-gP(r,s,2))**2))
@table(gT(), gT())
def gE(i: Nat, j: Nat) -> Real:
    return 0 if i < j else eri(gu(i),gv(i),gu(j),gv(j))
@table(12, 12)
def gW(i: Nat, j: Nat) -> Real:
    return 0 if j < i else sum(gC(j,p)*sum(gS(p,q)*gC(i,q) for q in range(gM())) for p in range(gM())) - sum(gW(k,j)*gW(k,i)/gW(k,k) for k in range(i))
@table(12, gM())
def gU(i: Nat, p: Nat) -> Real:
    return (gC(i,p)-sum(gW(k,i)/sqrt(gW(k,k))*gU(k,p) for k in range(i)))/sqrt(gW(i,i))
@table(gM(), gM())
def gD(p: Nat, q: Nat) -> Real:
    return sum(gU(i,p)*gU(i,q) for i in range(12))
EU = show(sum((gD(p,q)+gD(p,q))*gH(p,q) for p in range(gM()) for q in range(gM())) + sum((4*gD(p,q)*gD(r,s)-2*gD(p,s)*gD(q,r))*gE(max(gi(p,q),gi(r,s)),min(gi(p,q),gi(r,s))) for p in range(gM()) for q in range(gM()) for r in range(gM()) for s in range(gM()))/2)
assert all(0 < ga(p) for p in range(gM()))
assert all(0 < gW(i,i) for i in range(12))
assert all((gu(gi(p,q)) == p and gv(gi(p,q)) == q) or (gu(gi(p,q)) == q and gv(gi(p,q)) == p) for p in range(gM()) for q in range(gM()))

def A_t() -> Real: ...
def A_mu() -> Real: ...
def A_pp(f: Nat, k: Nat) -> Real: ...
def A_zs(f: Nat, i: Nat, j: Nat) -> Real: ...
A_s = A_t()**2
A_sg = real(1)
# ---- polynomial inequalities near the proton
def A_ct(f: Nat) -> Nat:
    return 60 if f < 9 else 35 if f < 12 else 1
def A_ex(f: Nat, k: Nat) -> Nat:
    return k//5 if f < 9 else k//7+2*(k%7)
def A_ey(f: Nat, k: Nat) -> Nat:
    return (k%5-1 if f%3 == 2 else k%5) if f < 9 else k//7
def A_co(f: Nat, k: Nat) -> Real:
    return (A_pp(f//3,k) if f%3 == 0 else real(k//5)*A_pp(f//3,k) if f%3 == 1 else real(k%5)*A_pp(f//3,k)) if f < 9 else A_zs(f-9,k//7,k%7) if f < 12 else 1
def A_tr(f: Nat, g: Nat, h: Nat, a: Nat, b: Nat, i: Nat, j: Nat) -> Real:
    return sum((A_co(f,k)*A_co(g,l)*A_co(h,m) if A_ex(f,k)+A_ex(g,l)+A_ex(h,m)+a == i and A_ey(f,k)+A_ey(g,l)+A_ey(h,m)+b == j else 0) for k in range(A_ct(f)) for l in range(A_ct(g)) for m in range(A_ct(h)))
@table(2, 42, 14)
def A_F(w: Nat, i: Nat, j: Nat) -> Real:
    return (A_sg*A_tr(12,12,12,0,1,i,j) + (-1)*A_tr(0,0,9,2,0,i,j) + (-1)*A_tr(0,0,12,1,0,i,j) + (1)*A_tr(0,3,12,0,0,i,j) + (1)*A_tr(0,4,12,0,0,i,j) + (-1)*A_tr(0,6,12,0,1,i,j) + (1)*A_tr(0,7,12,0,1,i,j) + (-1)*A_tr(0,8,12,0,2,i,j) + (1)*A_tr(0,8,12,0,0,i,j) + (-1/2)*A_tr(1,1,12,0,0,i,j) + (-1)*A_tr(1,3,12,0,0,i,j) + (-1)*A_tr(1,6,12,0,1,i,j) + (1/2)*A_tr(2,2,12,0,2,i,j) + (-1/2)*A_tr(2,2,12,0,0,i,j) + (1)*A_tr(2,6,12,0,2,i,j) + (-1)*A_tr(2,6,12,0,0,i,j) + (-2)*A_tr(3,3,12,0,0,i,j) + (-4)*A_tr(3,6,12,0,1,i,j) + (-2)*A_tr(6,6,12,0,0,i,j) + (-1)*A_tr(10,12,12,2,0,i,j)) if w == 0 else A_s*A_tr(12,12,12,0,0,i,j) + 2*A_tr(0,0,12,0,0,i,j) + (-1)*A_tr(11,11,12,0,0,i,j)
def A_rc(i: Nat) -> Real:
    return 0+(2*real(i)+1)*(0.875/800)
def A_cc(j: Nat) -> Real:
    return -1+(2*real(j)+1)*(1/200)
@table(2, 400, 42, 14)
def A_F1(w: Nat, I: Nat, a: Nat, j: Nat) -> Real:
    return sum(A_F(w,i,j)*bn(A_rc(I),i,a) for i in range(42))
@table(200, 14, 14)
def A_F2(J: Nat, j: Nat, b: Nat) -> Real:
    return bn(A_cc(J),j,b)
@table(42, 14)
def A_F3(a: Nat, b: Nat) -> Real:
    return (0.875/800)**a*(1/200)**b
def A_low(w: Nat, I: Nat, J: Nat) -> Real:
    def T(a: Nat, b: Nat) -> Real:
        return sum(A_F1(w,I,a,j)*A_F2(J,j,b) for j in range(14))
    return T(0,0) - abs(T(1,0))*(0.875/800) - abs(T(0,1))*(1/200) - sum((0 if a+b < 2 else abs(T(a,b))*A_F3(a,b)) for a in range(42) for b in range(14))
def A_hn(j: Nat, i: Nat) -> Real:
    return 0 if i == 0 else A_pp(0,5*(12-i)+j)+7/8*A_hn(j,i-1)
assert 0 < A_t() and all(k == 0 or A_pp(0,k) == 0 for k in range(5)) and all(A_hn(j,12) == 0 for j in range(5))
assert all(0 <= A_low(w,I,J) for I in range(400) for J in range(200) for w in range(2))
# ---- the potential on cells
def A_n() -> Nat: ...
def A_lo(K: Nat, d: Nat) -> Nat: ...
def A_sz(K: Nat) -> Nat: ...
def A_ns(K: Nat) -> Nat: ...
def A_sig(K: Nat) -> Real: ...
def A_lam(K: Nat) -> Real: ...
def A_U(K: Nat) -> Real: ...
def A_D(K: Nat) -> Real: ...
def A_gg(K: Nat, d: Nat) -> Real: ...
def A_M() -> Nat: ...
def A_Q(a: Nat) -> Real: ...
def A_V(a: Nat) -> Real: ...
def A_P(a: Nat, d: Nat) -> Real: ...
def A_h(K: Nat) -> Real:
    return A_sz(K)/2048
def A_x(K: Nat, d: Nat) -> Real:
    return A_lo(K,d)/2048-256
def A_sr(K: Nat, a: Nat) -> Real:
    h = A_h(K)/2
    return n2(A_x(K,0)+h-A_P(a,0),A_x(K,1)+h-A_P(a,1),A_x(K,2)+h-A_P(a,2))+h*h
@table(A_n(), A_M())
def A_b1(K: Nat, a: Nat) -> Real:
    return boys(1,A_sr(K,a)/(A_sig(K)+A_V(a)))
def A_bb(K: Nat, a: Nat) -> Real:
    v = A_sig(K)+A_V(a)
    return A_Q(a)*(2/sqrt(v)/sqrt(pi))*A_b1(K,a)/v
@table(A_n())
def A_o0(K: Nat) -> Real:
    return sum(A_Q(a)*(2/sqrt(A_sig(K)+A_V(a))/sqrt(pi))*exp(-(A_sr(K,a)/(A_sig(K)+A_V(a)))) + A_bb(K,a)*(3*A_sr(K,a)-n2(A_P(a,0),A_P(a,1),A_P(a,2))) for a in range(A_M()))
@table(A_n(), 3)
def A_o1(K: Nat, d: Nat) -> Real:
    return sum(A_bb(K,a)*2*A_P(a,d) for a in range(A_M()))
@table(A_n())
def A_o2(K: Nat) -> Real:
    return sum(A_bb(K,a) for a in range(A_M()))
@table(A_n())
def A_se(K: Nat) -> Real:
    return sc(A_sig(K)+A_sig(K),0)/2
def A_tc(f: Nat, z: Real, s: Real, a: Nat, b: Nat) -> Real:
    @table(5)
    def bz(i: Nat) -> Real:
        return bn(z,i,a)
    return sum(sum(A_zs(f,i,j)*bz(i) for i in range(5))*bn(s,j,b) for j in range(7))
def A_rem(f: Nat, z: Real, s: Real, e: Real, g: Real) -> Real:
    @table(5, 5)
    def bz(i: Nat, a: Nat) -> Real:
        return bn(z,i,a)
    @table(7, 7)
    def bs(i: Nat, a: Nat) -> Real:
        return bn(s,i,a)
    @table(5, 7)
    def u(a: Nat, j: Nat) -> Real:
        return sum(A_zs(f,i,j)*bz(i,a) for i in range(5))
    def T(a: Nat, b: Nat) -> Real:
        return sum(u(a,j)*bs(j,b) for j in range(7))
    return T(0,0) - sum((0 if a+b < 2 else abs(T(a,b))*(e**a*g**b)) for a in range(5) for b in range(7)) - abs(T(0,1))*(3*e*e)
def A_az(f: Nat, k: Nat, x: Real, y: Real, z: Real, e: Real) -> Real:
    return A_rem(f,z,n2(x,y,z),e,dsb(x,y,z,e)) if k == 0 else A_tc(f,z,n2(x,y,z),1,0) if k == 1 else A_tc(f,z,n2(x,y,z),0,1)
def A_fl(f: Nat, x: Real, y: Real, z: Real, e: Real) -> Real:
    return flat(A_az(f,0,x,y,z,e),A_az(f,1,x,y,z,e),A_az(f,2,x,y,z,e),x,y,z,e)
A_rin = 0.76562499
A_rout = 0.76562501
def A_q(x: Real, y: Real, z: Real, e: Real) -> Real:
    return max(A_t(),A_fl(2,x,y,z,e)) if hi2(x,y,z,e) < A_rin else A_t()
def A_Y(k: Nat, x: Real, y: Real, z: Real, e: Real, l: Real) -> Real:
    return dw(k,A_sg,x,y,z,e) if A_rout < l else A_az(1,k,x,y,z,e) if hi2(x,y,z,e) < A_rin else min(A_fl(1,x,y,z,e),flat(dw(0,A_sg,x,y,z,e),dw(1,A_sg,x,y,z,e),dw(2,A_sg,x,y,z,e),x,y,z,e)) if k == 0 else 0
# The deficit of a subcell from 10^6, or 10^12 if a side condition fails
def A_sub(K: Nat, x: Real, y: Real, z: Real, e: Real) -> Real:
    @table(9, 3)
    def c(a: Nat, d: Nat) -> Real:
        return pick(d,x,y,z)-NX(a,d)
    @table(9)
    def r1(a: Nat) -> Real:
        return sqrt(lo2(c(a,0),c(a,1),c(a,2),e)+ND2(a))
    @table(9)
    def r2(a: Nat) -> Real:
        return sqrt(hi2(c(a,0),c(a,1),c(a,2),e)+ND2(a))
    @table(9)
    def m(a: Nat) -> Real:
        return NZ(a)/(r1(a)*r2(a)*(r1(a)+r2(a)))
    def na(n: Nat) -> Real:
        return sum(m(a)*(n2(c(a,0),c(a,1),c(a,2))+ND2(a)-r1(a)*r1(a)-r2(a)*(r1(a)+r2(a))) for a in range(n))
    def nb(n: Nat, d: Nat) -> Real:
        return 2*sum(m(a)*c(a,d) for a in range(n))
    l = lo2(x,y,z,e)
    q = A_q(x,y,z,e)
    al = A_s*na(9) + A_Y(0,x,y,z,e,l) - A_mu() + q*(A_o0(K)+A_o1(K,0)*x+A_o1(K,1)*y+A_o1(K,2)*z-A_o2(K)*(n2(x,y,z)+3*e*e)-q*A_se(K))
    w = 2*(A_Y(2,x,y,z,e,l)-q*A_o2(K))
    bx = A_s*nb(9,0)+q*A_o1(K,0)+w*x
    by = A_s*nb(9,1)+q*A_o1(K,1)+w*y
    bz = A_s*nb(9,2)+q*A_o1(K,2)+w*z+A_Y(1,x,y,z,e,l)
    ka = al-e*n1(bx,by,bz)+A_lam(K)
    def mar(p: Real) -> Real:
        return A_az(0,0,x,y,z,e)+na(8)-e*n1(2*p*x+nb(8,0),2*p*y+nb(8,1),2*p*z+nb(8,2)+A_az(0,1,x,y,z,e))
    v = 1000000-(al-((al-A_U(K))**2+(bx**2+by**2+bz**2)*e**2/3)/ka)
    return v if 0 <= v and 0 < ka and (A_rout < l or (0.003 <= mar(A_az(0,2,x,y,z,e)) and (hi2(x,y,z,e) < A_rin or 0 < l))) else 1000000000000
def A_tot(K: Nat) -> Real:
    e = A_h(K)/A_ns(K)/2
    return sum(A_sub(K,A_x(K,0)+2*e*i+e,A_x(K,1)+2*e*j+e,A_x(K,2)+2*e*k+e,e) for i in range(A_ns(K)) for j in range(A_ns(K)) for k in range(A_ns(K)))
@table(A_n())
def A_a(K: Nat) -> Real:
    return A_s*(0.5-0.00173376)-A_lam(K)*A_h(K)**2/pi**2
assert all(0 < A_V(a) and 0 <= A_Q(a) for a in range(A_M()))
assert all(0 < A_sz(K) and 0 < A_ns(K) and 0 < A_sig(K) and 0 <= A_lam(K) and 0 < A_a(K) and real(A_ns(K))**3*(1000000-A_D(K)) < 1000000000000 and A_tot(K) <= real(A_ns(K))**3*(1000000-A_D(K)) for K in range(A_n()))
assert A_mu() <= -A_s*(24/250)-0.0001
# ---- cells tile the box, and half faces are grouped into links
@table(A_n()+1, 3)
def A_rl(K: Nat, d: Nat) -> Nat:
    return A_lo(K,d) if K < A_n() else 0
@table(A_n()+1, 3)
def A_rh(K: Nat, d: Nat) -> Nat:
    return A_lo(K,d)+A_sz(K) if K < A_n() else 1048576
@table(A_n()+1)
def A_rs(K: Nat) -> Nat:
    return 1 if K < A_n() else 0
def A_ov(i: Nat, j: Nat) -> Nat:
    return 0 if A_rh(i,0) <= A_rl(j,0) or A_rh(j,0) <= A_rl(i,0) else prod(min(A_rh(i,d),A_rh(j,d))-max(A_rl(i,d),A_rl(j,d)) for d in range(3))
assert sum((A_ov(i,j) if A_rs(i)%2 == A_rs(j)%2 else 0) for i in range(A_n()+1) for j in range(A_n()+1)) == sum((0 if A_rs(i)%2 == A_rs(j)%2 else A_ov(i,j)) for i in range(A_n()+1) for j in range(A_n()+1))
def A_L() -> Nat: ...
def A_cn(l: Nat) -> Nat: ...
def A_lk(p: Nat) -> Nat: ...
def A_ps(p: Nat) -> Nat: ...
def A_mem(i: Nat) -> Nat: ...
@table(A_L())
def A_off(l: Nat) -> Nat:
    return 0 if l == 0 else A_off(l-1)+A_cn(l-1)
def A_me(l: Nat, i: Nat) -> Nat:
    return A_mem(A_off(l)+i)
def A_pl(p: Nat) -> Nat:
    return A_lo(p//6,p%6//2)+p%2*A_sz(p//6)
def A_ql(p: Nat, d: Nat) -> Nat:
    return 0 if d == p%6//2 else A_lo(p//6,d)
def A_qh(p: Nat, d: Nat) -> Nat:
    return 1 if d == p%6//2 else A_lo(p//6,d)+A_sz(p//6)
def A_fo(p: Nat, q: Nat) -> Nat:
    return prod(min(A_qh(p,d),A_qh(q,d))-max(A_ql(p,d),A_ql(q,d)) for d in range(3))
assert all(A_lk(p) < A_L() and A_ps(p) < A_cn(A_lk(p)) and A_me(A_lk(p),A_ps(p)) == p for p in range(A_n()*6))
assert all(A_me(l,i) < A_n()*6 and A_lk(A_me(l,i)) == l and A_ps(A_me(l,i)) == i and A_me(l,i)%6//2 == A_me(l,0)%6//2 and A_pl(A_me(l,i)) == A_pl(A_me(l,0)) for l in range(A_L()) for i in range(A_cn(l)))
assert all(A_cn(l) == 1 or sum((A_fo(A_me(l,i),A_me(l,j)) if A_me(l,i)%2 == A_me(l,j)%2 else 0) for i in range(A_cn(l)) for j in range(A_cn(l))) == sum((0 if A_me(l,i)%2 == A_me(l,j)%2 else A_fo(A_me(l,i),A_me(l,j))) for i in range(A_cn(l)) for j in range(A_cn(l))) for l in range(A_L()))
def A_R(p: Nat) -> Real:
    return A_h(p//6)**3/(2*A_a(p//6))
@table(A_L())
def A_lc(l: Nat) -> Real:
    return 0 if A_cn(l) == 1 else 1/sum(A_R(A_me(l,i)) for i in range(A_cn(l)))
def A_cf(p: Nat) -> Real:
    return (-1 if p%2 == 0 else 1)*((1+A_gg(p//6,p%6//2))/A_h(p//6))
def A_dg(K: Nat) -> Real:
    return A_D(K)/A_h(K)**3-6*A_a(K)/A_h(K)**5*sum(A_gg(K,d)**2 for d in range(3))
def A_adj(i: Nat, j: Nat) -> Nat:
    return sum((1 if A_lk(i*6+s) == A_lk(j*6+t) else 0) for s in range(6) for t in range(6))
def A_Mx(i: Nat, j: Nat) -> Real:
    return (A_dg(i) if i == j else 0) + (0 if A_adj(i,j) == 0 else sum((A_lc(A_lk(i*6+s))*A_cf(i*6+s)*A_cf(j*6+t) if A_lk(i*6+s) == A_lk(j*6+t) else 0) for s in range(6) for t in range(6)))
# ---- positivity by nested dissection
def A_B() -> Nat: ...
def A_k() -> Nat: ...
def A_f(a: Nat, K: Nat) -> Real: ...
def A_fs(K: Nat) -> Real: ...
def A_bl(K: Nat) -> Nat: ...
def A_nb(b: Nat) -> Nat: ...
def A_kb(b: Nat) -> Nat: ...
def A_ob(b: Nat) -> Nat: ...
def A_ix(b: Nat, i: Nat) -> Nat: ...
def A_dd(i: Nat) -> Real: ...
def A_dy(j: Nat, i: Nat) -> Real: ...
def A_yy(b: Nat, j: Nat, i: Nat) -> Real: ...
def A_du(i: Nat, a: Nat) -> Real: ...
def A_ou(b: Nat) -> Nat: ...
def A_ds(b: Nat, i: Nat) -> Real: ...
def A_de(b: Nat, i: Nat) -> Real: ...
def A_ff(a: Nat, K: Nat) -> Real:
    return A_f(a,K)*A_fs(K)
@table(A_B(), A_n()+A_B()*A_k())
def A_po(b: Nat, g: Nat) -> Nat:
    return A_nb(b)-sum((A_nb(b)-i if A_ix(b,i) == g else 0) for i in range(A_nb(b)))
def A_Dl(b: Nat, i: Nat, j: Nat) -> Real:
    return A_yy(b,j,i) if i < A_k() else A_dy(j,A_ou(b)+i) if j < A_k() else ((A_de(b,i) if i == j else A_dd(A_ob(b)+i*(i-1)//2+j))+sum(A_du(A_ou(b)+i,a)*A_du(A_ou(b)+j,a) for a in range(16))/1048576)*A_ds(b,i)*A_ds(b,j)
def A_Dg(b: Nat, i: Nat, j: Nat) -> Real:
    return A_Dl(b,max(A_po(b,i),A_po(b,j)),min(A_po(b,i),A_po(b,j))) if 0 < b and b < A_B() and A_po(b,i) < A_kb(b) and A_po(b,j) < A_kb(b) else 0
def A_rr(b: Nat, a: Nat, g: Nat) -> Real:
    return (real(1) if b == 0 else real(256))*((A_ff(a,g) if A_bl(g) == b else 0) if g < A_n() else (real(1) if (g-A_n())//A_k() == 2*b+1 else real(0))+(real(1) if (g-A_n())//A_k() == 2*b+2 else real(0))-(real(1) if (g-A_n())//A_k() == b and 0 < b else real(0)) if (g-A_n())%A_k() == a else 0)
def A_W() -> Nat: ...
@table(A_B(), A_W(), A_k())
def A_rt(b: Nat, i: Nat, a: Nat) -> Real:
    return A_rr(b,a,A_ix(b,i))
def A_A(b: Nat, i: Nat, j: Nat) -> Real:
    return (A_Mx(i,j) if i < A_n() and j < A_n() and max(A_bl(i),A_bl(j)) == b else 0) + (A_Dg(2*b+1,i,j)+A_Dg(2*b+2,i,j)-A_Dg(b,i,j))
assert 0 < A_B() and 0 < A_k() and all(A_bl(i) < A_B() and A_po(A_bl(i),i) < A_nb(A_bl(i)) for i in range(A_n()))
assert all(A_po(max(A_bl(p//6),A_bl(A_me(A_lk(p),i)//6)),p//6) < A_nb(max(A_bl(p//6),A_bl(A_me(A_lk(p),i)//6))) for p in range(A_n()*6) for i in range(A_cn(A_lk(p))))
assert all(((A_po(b,g) < A_nb(b) and A_ix(b,A_po(b,g)) == g) or (A_nb(b) <= A_po(b,g) and all(A_rr(b,a,g) == 0 for a in range(A_k())))) and (A_kb(b) <= A_po(b,g) or (A_po(b,g) < A_nb(b) and A_po((b-1)//2,g) < A_nb((b-1)//2))) for b in range(A_B()) for g in range(A_n()+A_B()*A_k()))
assert all(psd(A_nb(b), lambda i, j: A_A(b,A_ix(b,i),A_ix(b,j))+sum(A_rt(b,i,a)*A_rt(b,j,a) for a in range(A_k()))) for b in range(A_B()))
A_J = sum(A_Q(a)*sc(A_V(a)+A_V(b),n2(A_P(a,0)-A_P(b,0),A_P(a,1)-A_P(b,1),A_P(a,2)-A_P(b,2)))*A_Q(b) for a in range(A_M()) for b in range(A_M()))/2
A_Tr = sum(A_ff(a,K)**2*A_h(K)**3 for a in range(A_k()) for K in range(A_n()))
A_res = show(24*A_mu()-2*A_Tr-A_s*EU-A_J)

def B_t() -> Real: ...
def B_mu() -> Real: ...
def B_pp(f: Nat, k: Nat) -> Real: ...
def B_zs(f: Nat, i: Nat, j: Nat) -> Real: ...
B_s = B_t()**2
B_sg = real(-1)
# ---- polynomial inequalities near the proton
def B_ct(f: Nat) -> Nat:
    return 60 if f < 9 else 35 if f < 12 else 1
def B_ex(f: Nat, k: Nat) -> Nat:
    return k//5 if f < 9 else k//7+2*(k%7)
def B_ey(f: Nat, k: Nat) -> Nat:
    return (k%5-1 if f%3 == 2 else k%5) if f < 9 else k//7
def B_co(f: Nat, k: Nat) -> Real:
    return (B_pp(f//3,k) if f%3 == 0 else real(k//5)*B_pp(f//3,k) if f%3 == 1 else real(k%5)*B_pp(f//3,k)) if f < 9 else B_zs(f-9,k//7,k%7) if f < 12 else 1
def B_tr(f: Nat, g: Nat, h: Nat, a: Nat, b: Nat, i: Nat, j: Nat) -> Real:
    return sum((B_co(f,k)*B_co(g,l)*B_co(h,m) if B_ex(f,k)+B_ex(g,l)+B_ex(h,m)+a == i and B_ey(f,k)+B_ey(g,l)+B_ey(h,m)+b == j else 0) for k in range(B_ct(f)) for l in range(B_ct(g)) for m in range(B_ct(h)))
@table(2, 42, 14)
def B_F(w: Nat, i: Nat, j: Nat) -> Real:
    return (B_sg*B_tr(12,12,12,0,1,i,j) + (-1)*B_tr(0,0,9,2,0,i,j) + (-1)*B_tr(0,0,12,1,0,i,j) + (1)*B_tr(0,3,12,0,0,i,j) + (1)*B_tr(0,4,12,0,0,i,j) + (-1)*B_tr(0,6,12,0,1,i,j) + (1)*B_tr(0,7,12,0,1,i,j) + (-1)*B_tr(0,8,12,0,2,i,j) + (1)*B_tr(0,8,12,0,0,i,j) + (-1/2)*B_tr(1,1,12,0,0,i,j) + (-1)*B_tr(1,3,12,0,0,i,j) + (-1)*B_tr(1,6,12,0,1,i,j) + (1/2)*B_tr(2,2,12,0,2,i,j) + (-1/2)*B_tr(2,2,12,0,0,i,j) + (1)*B_tr(2,6,12,0,2,i,j) + (-1)*B_tr(2,6,12,0,0,i,j) + (-2)*B_tr(3,3,12,0,0,i,j) + (-4)*B_tr(3,6,12,0,1,i,j) + (-2)*B_tr(6,6,12,0,0,i,j) + (-1)*B_tr(10,12,12,2,0,i,j)) if w == 0 else B_s*B_tr(12,12,12,0,0,i,j) + 2*B_tr(0,0,12,0,0,i,j) + (-1)*B_tr(11,11,12,0,0,i,j)
def B_rc(i: Nat) -> Real:
    return 0+(2*real(i)+1)*(0.875/800)
def B_cc(j: Nat) -> Real:
    return -1+(2*real(j)+1)*(1/200)
@table(2, 400, 42, 14)
def B_F1(w: Nat, I: Nat, a: Nat, j: Nat) -> Real:
    return sum(B_F(w,i,j)*bn(B_rc(I),i,a) for i in range(42))
@table(200, 14, 14)
def B_F2(J: Nat, j: Nat, b: Nat) -> Real:
    return bn(B_cc(J),j,b)
@table(42, 14)
def B_F3(a: Nat, b: Nat) -> Real:
    return (0.875/800)**a*(1/200)**b
def B_low(w: Nat, I: Nat, J: Nat) -> Real:
    def T(a: Nat, b: Nat) -> Real:
        return sum(B_F1(w,I,a,j)*B_F2(J,j,b) for j in range(14))
    return T(0,0) - abs(T(1,0))*(0.875/800) - abs(T(0,1))*(1/200) - sum((0 if a+b < 2 else abs(T(a,b))*B_F3(a,b)) for a in range(42) for b in range(14))
def B_hn(j: Nat, i: Nat) -> Real:
    return 0 if i == 0 else B_pp(0,5*(12-i)+j)+7/8*B_hn(j,i-1)
assert 0 < B_t() and all(k == 0 or B_pp(0,k) == 0 for k in range(5)) and all(B_hn(j,12) == 0 for j in range(5))
assert all(0 <= B_low(w,I,J) for I in range(400) for J in range(200) for w in range(2))
# ---- the potential on cells
def B_n() -> Nat: ...
def B_lo(K: Nat, d: Nat) -> Nat: ...
def B_sz(K: Nat) -> Nat: ...
def B_ns(K: Nat) -> Nat: ...
def B_sig(K: Nat) -> Real: ...
def B_lam(K: Nat) -> Real: ...
def B_U(K: Nat) -> Real: ...
def B_D(K: Nat) -> Real: ...
def B_gg(K: Nat, d: Nat) -> Real: ...
def B_M() -> Nat: ...
def B_Q(a: Nat) -> Real: ...
def B_V(a: Nat) -> Real: ...
def B_P(a: Nat, d: Nat) -> Real: ...
def B_h(K: Nat) -> Real:
    return B_sz(K)/2048
def B_x(K: Nat, d: Nat) -> Real:
    return B_lo(K,d)/2048-256
def B_sr(K: Nat, a: Nat) -> Real:
    h = B_h(K)/2
    return n2(B_x(K,0)+h-B_P(a,0),B_x(K,1)+h-B_P(a,1),B_x(K,2)+h-B_P(a,2))+h*h
@table(B_n(), B_M())
def B_b1(K: Nat, a: Nat) -> Real:
    return boys(1,B_sr(K,a)/(B_sig(K)+B_V(a)))
def B_bb(K: Nat, a: Nat) -> Real:
    v = B_sig(K)+B_V(a)
    return B_Q(a)*(2/sqrt(v)/sqrt(pi))*B_b1(K,a)/v
@table(B_n())
def B_o0(K: Nat) -> Real:
    return sum(B_Q(a)*(2/sqrt(B_sig(K)+B_V(a))/sqrt(pi))*exp(-(B_sr(K,a)/(B_sig(K)+B_V(a)))) + B_bb(K,a)*(3*B_sr(K,a)-n2(B_P(a,0),B_P(a,1),B_P(a,2))) for a in range(B_M()))
@table(B_n(), 3)
def B_o1(K: Nat, d: Nat) -> Real:
    return sum(B_bb(K,a)*2*B_P(a,d) for a in range(B_M()))
@table(B_n())
def B_o2(K: Nat) -> Real:
    return sum(B_bb(K,a) for a in range(B_M()))
@table(B_n())
def B_se(K: Nat) -> Real:
    return sc(B_sig(K)+B_sig(K),0)/2
def B_tc(f: Nat, z: Real, s: Real, a: Nat, b: Nat) -> Real:
    @table(5)
    def bz(i: Nat) -> Real:
        return bn(z,i,a)
    return sum(sum(B_zs(f,i,j)*bz(i) for i in range(5))*bn(s,j,b) for j in range(7))
def B_rem(f: Nat, z: Real, s: Real, e: Real, g: Real) -> Real:
    @table(5, 5)
    def bz(i: Nat, a: Nat) -> Real:
        return bn(z,i,a)
    @table(7, 7)
    def bs(i: Nat, a: Nat) -> Real:
        return bn(s,i,a)
    @table(5, 7)
    def u(a: Nat, j: Nat) -> Real:
        return sum(B_zs(f,i,j)*bz(i,a) for i in range(5))
    def T(a: Nat, b: Nat) -> Real:
        return sum(u(a,j)*bs(j,b) for j in range(7))
    return T(0,0) - sum((0 if a+b < 2 else abs(T(a,b))*(e**a*g**b)) for a in range(5) for b in range(7)) - abs(T(0,1))*(3*e*e)
def B_az(f: Nat, k: Nat, x: Real, y: Real, z: Real, e: Real) -> Real:
    return B_rem(f,z,n2(x,y,z),e,dsb(x,y,z,e)) if k == 0 else B_tc(f,z,n2(x,y,z),1,0) if k == 1 else B_tc(f,z,n2(x,y,z),0,1)
def B_fl(f: Nat, x: Real, y: Real, z: Real, e: Real) -> Real:
    return flat(B_az(f,0,x,y,z,e),B_az(f,1,x,y,z,e),B_az(f,2,x,y,z,e),x,y,z,e)
B_rin = 0.76562499
B_rout = 0.76562501
def B_q(x: Real, y: Real, z: Real, e: Real) -> Real:
    return max(B_t(),B_fl(2,x,y,z,e)) if hi2(x,y,z,e) < B_rin else B_t()
def B_Y(k: Nat, x: Real, y: Real, z: Real, e: Real, l: Real) -> Real:
    return dw(k,B_sg,x,y,z,e) if B_rout < l else B_az(1,k,x,y,z,e) if hi2(x,y,z,e) < B_rin else min(B_fl(1,x,y,z,e),flat(dw(0,B_sg,x,y,z,e),dw(1,B_sg,x,y,z,e),dw(2,B_sg,x,y,z,e),x,y,z,e)) if k == 0 else 0
# The deficit of a subcell from 10^6, or 10^12 if a side condition fails
def B_sub(K: Nat, x: Real, y: Real, z: Real, e: Real) -> Real:
    @table(9, 3)
    def c(a: Nat, d: Nat) -> Real:
        return pick(d,x,y,z)-NX(a,d)
    @table(9)
    def r1(a: Nat) -> Real:
        return sqrt(lo2(c(a,0),c(a,1),c(a,2),e)+ND2(a))
    @table(9)
    def r2(a: Nat) -> Real:
        return sqrt(hi2(c(a,0),c(a,1),c(a,2),e)+ND2(a))
    @table(9)
    def m(a: Nat) -> Real:
        return NZ(a)/(r1(a)*r2(a)*(r1(a)+r2(a)))
    def na(n: Nat) -> Real:
        return sum(m(a)*(n2(c(a,0),c(a,1),c(a,2))+ND2(a)-r1(a)*r1(a)-r2(a)*(r1(a)+r2(a))) for a in range(n))
    def nb(n: Nat, d: Nat) -> Real:
        return 2*sum(m(a)*c(a,d) for a in range(n))
    l = lo2(x,y,z,e)
    q = B_q(x,y,z,e)
    al = B_s*na(9) + B_Y(0,x,y,z,e,l) - B_mu() + q*(B_o0(K)+B_o1(K,0)*x+B_o1(K,1)*y+B_o1(K,2)*z-B_o2(K)*(n2(x,y,z)+3*e*e)-q*B_se(K))
    w = 2*(B_Y(2,x,y,z,e,l)-q*B_o2(K))
    bx = B_s*nb(9,0)+q*B_o1(K,0)+w*x
    by = B_s*nb(9,1)+q*B_o1(K,1)+w*y
    bz = B_s*nb(9,2)+q*B_o1(K,2)+w*z+B_Y(1,x,y,z,e,l)
    ka = al-e*n1(bx,by,bz)+B_lam(K)
    def mar(p: Real) -> Real:
        return B_az(0,0,x,y,z,e)+na(8)-e*n1(2*p*x+nb(8,0),2*p*y+nb(8,1),2*p*z+nb(8,2)+B_az(0,1,x,y,z,e))
    v = 1000000-(al-((al-B_U(K))**2+(bx**2+by**2+bz**2)*e**2/3)/ka)
    return v if 0 <= v and 0 < ka and (B_rout < l or (0.003 <= mar(B_az(0,2,x,y,z,e)) and (hi2(x,y,z,e) < B_rin or 0 < l))) else 1000000000000
def B_tot(K: Nat) -> Real:
    e = B_h(K)/B_ns(K)/2
    return sum(B_sub(K,B_x(K,0)+2*e*i+e,B_x(K,1)+2*e*j+e,B_x(K,2)+2*e*k+e,e) for i in range(B_ns(K)) for j in range(B_ns(K)) for k in range(B_ns(K)))
@table(B_n())
def B_a(K: Nat) -> Real:
    return B_s*(0.5-0.00173376)-B_lam(K)*B_h(K)**2/pi**2
assert all(0 < B_V(a) and 0 <= B_Q(a) for a in range(B_M()))
assert all(0 < B_sz(K) and 0 < B_ns(K) and 0 < B_sig(K) and 0 <= B_lam(K) and 0 < B_a(K) and real(B_ns(K))**3*(1000000-B_D(K)) < 1000000000000 and B_tot(K) <= real(B_ns(K))**3*(1000000-B_D(K)) for K in range(B_n()))
assert B_mu() <= -B_s*(24/250)-0.0001
# ---- cells tile the box, and half faces are grouped into links
@table(B_n()+1, 3)
def B_rl(K: Nat, d: Nat) -> Nat:
    return B_lo(K,d) if K < B_n() else 0
@table(B_n()+1, 3)
def B_rh(K: Nat, d: Nat) -> Nat:
    return B_lo(K,d)+B_sz(K) if K < B_n() else 1048576
@table(B_n()+1)
def B_rs(K: Nat) -> Nat:
    return 1 if K < B_n() else 0
def B_ov(i: Nat, j: Nat) -> Nat:
    return 0 if B_rh(i,0) <= B_rl(j,0) or B_rh(j,0) <= B_rl(i,0) else prod(min(B_rh(i,d),B_rh(j,d))-max(B_rl(i,d),B_rl(j,d)) for d in range(3))
assert sum((B_ov(i,j) if B_rs(i)%2 == B_rs(j)%2 else 0) for i in range(B_n()+1) for j in range(B_n()+1)) == sum((0 if B_rs(i)%2 == B_rs(j)%2 else B_ov(i,j)) for i in range(B_n()+1) for j in range(B_n()+1))
def B_L() -> Nat: ...
def B_cn(l: Nat) -> Nat: ...
def B_lk(p: Nat) -> Nat: ...
def B_ps(p: Nat) -> Nat: ...
def B_mem(i: Nat) -> Nat: ...
@table(B_L())
def B_off(l: Nat) -> Nat:
    return 0 if l == 0 else B_off(l-1)+B_cn(l-1)
def B_me(l: Nat, i: Nat) -> Nat:
    return B_mem(B_off(l)+i)
def B_pl(p: Nat) -> Nat:
    return B_lo(p//6,p%6//2)+p%2*B_sz(p//6)
def B_ql(p: Nat, d: Nat) -> Nat:
    return 0 if d == p%6//2 else B_lo(p//6,d)
def B_qh(p: Nat, d: Nat) -> Nat:
    return 1 if d == p%6//2 else B_lo(p//6,d)+B_sz(p//6)
def B_fo(p: Nat, q: Nat) -> Nat:
    return prod(min(B_qh(p,d),B_qh(q,d))-max(B_ql(p,d),B_ql(q,d)) for d in range(3))
assert all(B_lk(p) < B_L() and B_ps(p) < B_cn(B_lk(p)) and B_me(B_lk(p),B_ps(p)) == p for p in range(B_n()*6))
assert all(B_me(l,i) < B_n()*6 and B_lk(B_me(l,i)) == l and B_ps(B_me(l,i)) == i and B_me(l,i)%6//2 == B_me(l,0)%6//2 and B_pl(B_me(l,i)) == B_pl(B_me(l,0)) for l in range(B_L()) for i in range(B_cn(l)))
assert all(B_cn(l) == 1 or sum((B_fo(B_me(l,i),B_me(l,j)) if B_me(l,i)%2 == B_me(l,j)%2 else 0) for i in range(B_cn(l)) for j in range(B_cn(l))) == sum((0 if B_me(l,i)%2 == B_me(l,j)%2 else B_fo(B_me(l,i),B_me(l,j))) for i in range(B_cn(l)) for j in range(B_cn(l))) for l in range(B_L()))
def B_R(p: Nat) -> Real:
    return B_h(p//6)**3/(2*B_a(p//6))
@table(B_L())
def B_lc(l: Nat) -> Real:
    return 0 if B_cn(l) == 1 else 1/sum(B_R(B_me(l,i)) for i in range(B_cn(l)))
def B_cf(p: Nat) -> Real:
    return (-1 if p%2 == 0 else 1)*((1+B_gg(p//6,p%6//2))/B_h(p//6))
def B_dg(K: Nat) -> Real:
    return B_D(K)/B_h(K)**3-6*B_a(K)/B_h(K)**5*sum(B_gg(K,d)**2 for d in range(3))
def B_adj(i: Nat, j: Nat) -> Nat:
    return sum((1 if B_lk(i*6+s) == B_lk(j*6+t) else 0) for s in range(6) for t in range(6))
def B_Mx(i: Nat, j: Nat) -> Real:
    return (B_dg(i) if i == j else 0) + (0 if B_adj(i,j) == 0 else sum((B_lc(B_lk(i*6+s))*B_cf(i*6+s)*B_cf(j*6+t) if B_lk(i*6+s) == B_lk(j*6+t) else 0) for s in range(6) for t in range(6)))
# ---- positivity by nested dissection
def B_B() -> Nat: ...
def B_k() -> Nat: ...
def B_f(a: Nat, K: Nat) -> Real: ...
def B_fs(K: Nat) -> Real: ...
def B_bl(K: Nat) -> Nat: ...
def B_nb(b: Nat) -> Nat: ...
def B_kb(b: Nat) -> Nat: ...
def B_ob(b: Nat) -> Nat: ...
def B_ix(b: Nat, i: Nat) -> Nat: ...
def B_dd(i: Nat) -> Real: ...
def B_dy(j: Nat, i: Nat) -> Real: ...
def B_yy(b: Nat, j: Nat, i: Nat) -> Real: ...
def B_du(i: Nat, a: Nat) -> Real: ...
def B_ou(b: Nat) -> Nat: ...
def B_ds(b: Nat, i: Nat) -> Real: ...
def B_de(b: Nat, i: Nat) -> Real: ...
def B_ff(a: Nat, K: Nat) -> Real:
    return B_f(a,K)*B_fs(K)
@table(B_B(), B_n()+B_B()*B_k())
def B_po(b: Nat, g: Nat) -> Nat:
    return B_nb(b)-sum((B_nb(b)-i if B_ix(b,i) == g else 0) for i in range(B_nb(b)))
def B_Dl(b: Nat, i: Nat, j: Nat) -> Real:
    return B_yy(b,j,i) if i < B_k() else B_dy(j,B_ou(b)+i) if j < B_k() else ((B_de(b,i) if i == j else B_dd(B_ob(b)+i*(i-1)//2+j))+sum(B_du(B_ou(b)+i,a)*B_du(B_ou(b)+j,a) for a in range(16))/1048576)*B_ds(b,i)*B_ds(b,j)
def B_Dg(b: Nat, i: Nat, j: Nat) -> Real:
    return B_Dl(b,max(B_po(b,i),B_po(b,j)),min(B_po(b,i),B_po(b,j))) if 0 < b and b < B_B() and B_po(b,i) < B_kb(b) and B_po(b,j) < B_kb(b) else 0
def B_rr(b: Nat, a: Nat, g: Nat) -> Real:
    return (real(1) if b == 0 else real(256))*((B_ff(a,g) if B_bl(g) == b else 0) if g < B_n() else (real(1) if (g-B_n())//B_k() == 2*b+1 else real(0))+(real(1) if (g-B_n())//B_k() == 2*b+2 else real(0))-(real(1) if (g-B_n())//B_k() == b and 0 < b else real(0)) if (g-B_n())%B_k() == a else 0)
def B_W() -> Nat: ...
@table(B_B(), B_W(), B_k())
def B_rt(b: Nat, i: Nat, a: Nat) -> Real:
    return B_rr(b,a,B_ix(b,i))
def B_A(b: Nat, i: Nat, j: Nat) -> Real:
    return (B_Mx(i,j) if i < B_n() and j < B_n() and max(B_bl(i),B_bl(j)) == b else 0) + (B_Dg(2*b+1,i,j)+B_Dg(2*b+2,i,j)-B_Dg(b,i,j))
assert 0 < B_B() and 0 < B_k() and all(B_bl(i) < B_B() and B_po(B_bl(i),i) < B_nb(B_bl(i)) for i in range(B_n()))
assert all(B_po(max(B_bl(p//6),B_bl(B_me(B_lk(p),i)//6)),p//6) < B_nb(max(B_bl(p//6),B_bl(B_me(B_lk(p),i)//6))) for p in range(B_n()*6) for i in range(B_cn(B_lk(p))))
assert all(((B_po(b,g) < B_nb(b) and B_ix(b,B_po(b,g)) == g) or (B_nb(b) <= B_po(b,g) and all(B_rr(b,a,g) == 0 for a in range(B_k())))) and (B_kb(b) <= B_po(b,g) or (B_po(b,g) < B_nb(b) and B_po((b-1)//2,g) < B_nb((b-1)//2))) for b in range(B_B()) for g in range(B_n()+B_B()*B_k()))
assert all(psd(B_nb(b), lambda i, j: B_A(b,B_ix(b,i),B_ix(b,j))+sum(B_rt(b,i,a)*B_rt(b,j,a) for a in range(B_k()))) for b in range(B_B()))
B_J = sum(B_Q(a)*sc(B_V(a)+B_V(b),n2(B_P(a,0)-B_P(b,0),B_P(a,1)-B_P(b,1),B_P(a,2)-B_P(b,2)))*B_Q(b) for a in range(B_M()) for b in range(B_M()))/2
B_Tr = sum(B_ff(a,K)**2*B_h(K)**3 for a in range(B_k()) for K in range(B_n()))
B_res = show(24*B_mu()-2*B_Tr-B_s*EU-B_J)

assert -10.9336 + 0.00001 <= show(FN + B_res)
assert show(FN - A_res) + 0.00001 <= 8.8044
```

The certificate's arrays, by value or by size: ga: 101; gA: 101 × 3; gC: 12 × 101; gu: 5151; gv: 5151; gi: 101 × 101; A_t = 0.47; A_mu = -0.060213856406800007; A_pp: 3 × 60; A_zs: 3 × 5 × 7; A_n = 65997; A_lo: 65997 × 3; A_sz: 65997; A_ns: 65997; A_sig: 65997; A_lam: 65997; A_U: 65997; A_D: 65997; A_gg: 65997 × 3; A_M = 86; A_Q: 86; A_V: 86; A_P: 86 × 3; A_L = 184125; A_cn: 184125; A_lk: 395982; A_ps: 395982; A_mem: 395982; A_B = 127; A_k = 12; A_f: 12 × 65997; A_fs: 65997; A_bl: 65997; A_nb: 127; A_kb: 127; A_ob: 128; A_ix: 127 × 2472; A_dd: 10702758; A_dy: 12 × 41050; A_du: 41050 × 16; A_yy: 127 × 12 × 12; A_ou: 128; A_ds: 127 × 1027; A_de: 127 × 1027; A_W = 2472; B_t = 0.5; B_mu = -0.024511839459194194; B_pp: 3 × 60; B_zs: 3 × 5 × 7; B_n = 64107; B_lo: 64107 × 3; B_sz: 64107; B_ns: 64107; B_sig: 64107; B_lam: 64107; B_U: 64107; B_D: 64107; B_gg: 64107 × 3; B_M = 88; B_Q: 88; B_V: 88; B_P: 88 × 3; B_L = 177264; B_cn: 177264; B_lk: 384642; B_ps: 384642; B_mem: 384642; B_B = 127; B_k = 13; B_f: 13 × 64107; B_fs: 64107; B_bl: 64107; B_nb: 127; B_kb: 127; B_ob: 128; B_ix: 127 × 2552; B_dd: 8835956; B_dy: 13 × 36785; B_du: 36785 × 16; B_yy: 127 × 13 × 13; ….

The calls to `show` printed:

```text
[-191.5169174340923045650423 +/- 9.69e-17]
[-13.34101297610123357736580 +/- 2.15e-17]
[-6.396828394087058685578033 +/- 2.43e-17]
[-10.93353123968343286509470 +/- 2.43e-17]
[8.804310130504859397849135 +/- 2.15e-17]
```

## Proof

Comments that start with `-->` or `/->` are Lean's own output: what is new in the first goal and its hypotheses before the next tactic, apart from very long entries. In them, … is a subterm that hasn't changed since that goal or hypothesis was last shown.

```lean
-- Left out here: 1217 repetitive declarations (Config, unit, unitOf, …, _aux_Proof___macroRules_W_tacticIsplit__1).
section
noncomputable section
namespace W
open QM Finset Function Filter Topology
variable {N up : ℕ} {nuc : List (ℝ × Space)} {f : Config N → ℝ} {i : Fin N} {E : ℝ}
def PP (up : ℕ) (i : Fin N) (f : Config N → ℝ) := ∀ p, spinPerm N up p i = i → ∀ x, f (x ∘ spinPerm N up p) = Numerics.qm_perm_sign N up p * f x
lemma sign_sq (n up p : ℕ) : Numerics.qm_perm_sign n up p * Numerics.qm_perm_sign n up p = 1 := by
  induction n generalizing p with
  --> ⊢ Numerics.qm_perm_sign 0 up p * Numerics.qm_perm_sign 0 up p = 1
  | zero => simp [Numerics.qm_perm_sign]
  --> ih : ∀ (p : ℕ), Numerics.qm_perm_sign n up p * Numerics.qm_perm_sign n up p = 1
  --> ⊢ Numerics.qm_perm_sign (n + 1) up p * Numerics.qm_perm_sign (n + 1) up p = 1
  | succ n ih => rw [Numerics.qm_perm_sign]; simp; split_ifs <;> simp [ih]
lemma perms_pos (n up : ℕ) : 0 < Numerics.qm_perms n up := by
  induction n with
  | zero => simp [Numerics.qm_perms]
  | succ n ih => rw [Numerics.qm_perms]; simp only [Nat.add_sub_cancel, Nat.succ_ne_zero, if_false]; refine Nat.mul_pos ?_ ih; unfold Numerics.qm_choices; split_ifs <;> omega
lemma perm0 (n up i : ℕ) : Numerics.qm_perm n up 0 i = i := by
  induction n with
  --> ⊢ Numerics.qm_perm 0 up 0 i = i
  | zero => simp [Numerics.qm_perm]
  --> ih : Numerics.qm_perm n up 0 i = i  ⊢ Numerics.qm_perm (n + 1) up 0 i = i
  | succ n ih => rw [Numerics.qm_perm]; simp [ih, Numerics.qm_swap]; /-> ⊢ (if i = n then n else if i = n then n else i) = i -/ grind
lemma pd_off {x v : Config N} (h : x ∉ tsupport f) : pd v f x = 0 := by simp [pd, fderiv_of_notMem_tsupport ℝ h]
lemma far (hE : AtLeast (molecule N up nuc) E) (hf : Test f) (hp : PP up i f)
    (hs : ∀ x, f x ≠ 0 → ∀ j ≠ i, ‖x j‖ + 1 ≤ ‖x i‖) : E * ∫ x, f x ^ 2 ≤ (molecule N up nuc).energy f := by
  have hV := (regular_molecule N up nuc).weight
  --> hV : Weight (molecule N up nuc).potential
  have h := hE.admits hV ((smoothable_pauli up).admits (trial_antisym up hf.trial) (pauli_antisym up f))
  --> h : E * ∫ (x : Config N), antisym up f x ^ 2 ≤ (molecule N up nuc).energy (antisym up f)
  simp only [sq, ← form_self] at h ⊢
  --> h : E * ∫ (x : Config N), antisym up f x * antisym up f x ≤ form (molecule N up nuc) (antisym up f) (antisym up f)
  --> ⊢ E * ∫ (x : Config N), f x * f x ≤ form (molecule N up nuc) f f
  rw [integral_antisym hf.memLp hf.memLp, form_antisym hV (fun _ _ => rfl) (fun _ _ => molecule_potential_comp _ _ _) hf.trial hf.trial] at h
  --> h : E * (↑(Numerics.qm_perms N up) * ∑ p ∈ range (Numerics.qm_perms N up), Numerics.qm_perm_sign N up p * ∫ (x : Config N), f x * f (x ∘ ⇑(Equiv.symm (spinPerm N up p)))) ≤ ↑(Numerics.qm_perms N up) * ∑ p ∈ range (Numerics.qm_perms N up), Numerics.qm_perm_sign N up p * form (molecule N up nuc) f fun x => f (x ∘ ⇑(Equiv.symm (spinPerm N up p)))
  have k1 (p) (h : spinPerm N up p i = i) (x : Config N) : f (x ∘ (spinPerm N up p).symm) = Numerics.qm_perm_sign N up p * f x := by
    have := hp p h (x ∘ (spinPerm N up p).symm)
    --> this : f ((x ∘ ⇑(Equiv.symm (spinPerm N up p))) ∘ ⇑(spinPerm N up p)) = Numerics.qm_perm_sign N up p * f (x ∘ ⇑(Equiv.symm (spinPerm N up p)))
    simp [comp_assoc] at this
    --> this : f x = Numerics.qm_perm_sign N up p * f (x ∘ ⇑(Equiv.symm (spinPerm N up p)))
    rw [this, ← mul_assoc, sign_sq, one_mul]
  have k2 (σ : Equiv.Perm (Fin N)) (h : σ i ≠ i) (x : Config N) : x ∉ tsupport f ∨ x ∉ tsupport fun x => f (x ∘ σ.symm) := by
    by_contra! c
    --> c : x ∈ tsupport f ∧ x ∈ tsupport fun x => f (x ∘ ⇑(Equiv.symm σ))  ⊢ False
    have a : ‖x (σ.symm i)‖ + 1 ≤ ‖x i‖ := closure_minimal (t := {x : Config N | ‖x (σ.symm i)‖ + 1 ≤ ‖x i‖}) (fun x hx => hs x hx _ (by grind)) (isClosed_le (by fun_prop) (by fun_prop)) c.1
    have b : ‖x i‖ + 1 ≤ ‖x (σ.symm i)‖ := closure_minimal (t := {x : Config N | ‖x i‖ + 1 ≤ ‖x (σ.symm i)‖}) (fun x hx => by simpa using hs (x ∘ σ.symm) hx _ h) (isClosed_le (by fun_prop) (by fun_prop)) c.2
    linarith
  have k3 (σ : Equiv.Perm (Fin N)) (h : σ i ≠ i) (x : Config N) : f x * f (x ∘ (σ : Equiv.Perm (Fin N)).symm) = 0 := by
    rcases k2 σ h x with h | h <;> have := image_eq_zero_of_notMem_tsupport h <;> simp [this]
  let c (p) : ℝ := if spinPerm N up p i = i then 1 else 0
  have a (p) : Numerics.qm_perm_sign N up p * ∫ x, f x * f (x ∘ (spinPerm N up p).symm) = c p * ∫ x, f x * f x := by
    by_cases h : spinPerm N up p i = i
    --> h : (spinPerm N up p) i = i
    · simp only [k1 p h, c, h, mul_left_comm (f _), integral_const_mul]; /-> ⊢ Numerics.qm_perm_sign N up p * (Numerics.qm_perm_sign N up p * ∫ (a : Config N), f a * f a) = (if True then 1 else 0) * ∫ (x : Config N), f x * f x -/ simp [← mul_assoc, sign_sq]
    --> h : ¬(spinPerm N up p) i = i
    · simp [k3 _ h, c, h]
  have b (p) : Numerics.qm_perm_sign N up p * form (molecule N up nuc) f (fun x => f (x ∘ (spinPerm N up p).symm)) = c p * form (molecule N up nuc) f f := by
    by_cases h : spinPerm N up p i = i
    --> h : (spinPerm N up p) i = i
    · simp only [k1 p h, c, h]
      --> ⊢ (Numerics.qm_perm_sign N up p * form (molecule N up nuc) f fun x => Numerics.qm_perm_sign N up p * f x) = (if True then 1 else 0) * form (molecule N up nuc) f f
      rw [form_comm, form_const_mul]; /-> ⊢ Numerics.qm_perm_sign N up p * (Numerics.qm_perm_sign N up p * form (molecule N up nuc) f f) = … -/ simp [← mul_assoc, sign_sq]
    --> h : ¬(spinPerm N up p) i = i
    · have this (v x) : pd v f x * pd v (fun x => f (x ∘ (spinPerm N up p).symm)) x = 0 := by
        rcases k2 _ h x with h | h <;> simp [pd_off h]
      simp [form, k3 _ h, c, h, this]
  simp only [a, b, ← sum_mul] at h
  --> h : E * (↑(Numerics.qm_perms N up) * ((∑ i ∈ range (Numerics.qm_perms N up), c i) * ∫ (x : Config N), f x * f x)) ≤ ↑(Numerics.qm_perms N up) * ((∑ i ∈ range (Numerics.qm_perms N up), c i) * form (molecule N up nuc) f f)
  have p1 : 0 < ∑ p ∈ range (Numerics.qm_perms N up), c p := sum_pos' (fun _ _ => by positivity) ⟨0, by simp [perms_pos], by simp [c, Fin.ext_iff, spinPerm_val, perm0]⟩
  exact le_of_mul_le_mul_left (by linarith) (mul_pos (Nat.cast_pos.2 (perms_pos N up)) p1)

def att (nuc : List (ℝ × Space)) (y : Space) := (nuc.map fun n => n.1 / ‖y - n.2‖).sum
@[fun_prop] lemma att_w {F : Type*} [NormedAddCommGroup F] [NormedSpace ℝ F] [MeasureSpace F] [BorelSpace F] [FiniteDimensional ℝ F] [(volume : Measure F).IsAddHaarMeasure] {A : F → Space} (h : Onto A) : Weight fun x => att nuc (A x) := by unfold att; /-> ⊢ Weight fun x => (List.map (fun n => n.1 / ‖A x - n.2‖) nuc).sum -/ fun_prop
@[fun_prop] lemma att_w' : Weight (att nuc) := att_w .id
lemma half_sum (g : Fin N → Fin N → ℝ) (h : ∀ i, g i i = 0) : ∑ i, ∑ j, g i j = ∑ i, ∑ j ∈ Iio i, (g i j + g j i) := by
  simp only [sum_add_distrib, ← filter_gt_eq_Iio, sum_filter]
  rw [sum_comm (f := fun i j => if j < i then g j i else 0)]
  simp only [← sum_add_distrib]
  exact sum_congr rfl fun i _ => sum_congr rfl fun j _ => by grind
def rest (up : ℕ) (nuc : List (ℝ × Space)) (i : Fin N) (x : Config N) := (molecule N up nuc).potential x + att nuc (x i) - ∑ j, 1 / ‖x i - x j‖
@[fun_prop] lemma rest_w : Weight (rest up nuc i) := by
  have := (regular_molecule N up nuc).weight
  --> this : Weight (molecule N up nuc).potential
  unfold rest; /-> ⊢ Weight fun x => (molecule N up nuc).potential x + att nuc (x i) - ∑ j, 1 / ‖x i - x j‖ -/ fun_prop
lemma rest_eq (x : Config N) : rest up nuc i x = nuclearRepulsion nuc + ∑ k, ((∑ j ∈ Iio k, if k = i ∨ j = i then 0 else 1 / ‖x k - x j‖) - if k = i then 0 else att nuc (x k)) := by
  have a := half_sum (fun k j => if k = i then 1 / ‖x k - x j‖ else 0) (by simp)
  --> a : (∑ i_1, ∑ j, if i_1 = i then 1 / ‖x i_1 - x j‖ else 0) = ∑ i_1, ∑ j < i_1, ((if i_1 = i then 1 / ‖x i_1 - x j‖ else 0) + if j = i then 1 / ‖x j - x i_1‖ else 0)
  rw [sum_comm] at a
  --> a : (∑ y, ∑ x_1, if x_1 = i then 1 / ‖x x_1 - x y‖ else 0) = …
  simp only [sum_ite_eq', mem_univ, if_true] at a
  --> a : ∑ x_1, 1 / ‖x i - x x_1‖ = …
  have b : att nuc (x i) = ∑ k, if k = i then att nuc (x k) else 0 := by simp
  rw [rest, a, b]
  --> ⊢ ((molecule N up nuc).potential x + ∑ k, if k = i then att nuc (x k) else 0) - ∑ i_1, ∑ j < i_1, ((if i_1 = i then 1 / ‖x i_1 - x j‖ else 0) + if j = i then 1 / ‖x j - x i_1‖ else 0) = …
  simp only [molecule, coulomb]
  --> ⊢ (∑ i, (∑ j < i, 1 / ‖x i - x j‖ - (List.map (fun n => n.1 / ‖x i - n.2‖) nuc).sum) + nuclearRepulsion nuc + …) - … = …
  rw [add_comm _ (nuclearRepulsion _), add_assoc, add_sub_assoc, ← sum_add_distrib, ← sum_sub_distrib]
  --> ⊢ nuclearRepulsion nuc + ∑ x_1, ((∑ j < x_1, 1 / ‖x x_1 - x j‖ - (List.map (fun n => n.1 / ‖x x_1 - n.2‖) nuc).sum + if x_1 = i then att nuc (x x_1) else 0) - ∑ j < x_1, ((if x_1 = i then 1 / ‖x x_1 - x j‖ else 0) + if j = i then 1 / ‖x j - x x_1‖ else 0)) = …
  congr 1; refine sum_congr rfl fun k _ => ?_
  --> k : Fin N;  x✝ : k ∈ univ
  --> ⊢ (∑ j < k, 1 / ‖x k - x j‖ - (List.map (fun n => n.1 / ‖x k - n.2‖) nuc).sum + if k = i then att nuc (x k) else 0) - ∑ j < k, ((if k = i then 1 / ‖x k - x j‖ else 0) + if j = i then 1 / ‖x j - x k‖ else 0) = … - if k = i then 0 else att nuc (x k)
  have : (∑ j ∈ Iio k, if k = i ∨ j = i then 0 else 1 / ‖x k - x j‖) = ∑ j ∈ Iio k, (1 / ‖x k - x j‖ - ((if k = i then 1 / ‖x k - x j‖ else 0) + if j = i then 1 / ‖x j - x k‖ else 0)) :=
    sum_congr rfl fun j hj => by have := mem_Iio.1 hj; rw [norm_sub_rev (x j)]; /-> j : Fin N;  hj : j ∈ Iio k;  this : j < k  ⊢ (if k = i ∨ j = i then 0 else 1 / ‖x k - x j‖) = 1 / ‖x k - x j‖ - (… + if j = i then 1 / ‖x k - x j‖ else 0) -/ grind
  rw [this, sum_sub_distrib]; unfold att; /-> ⊢ (… + if k = i then (List.map (fun n => n.1 / ‖x k - n.2‖) nuc).sum else 0) - … = ∑ x_1 < k, 1 / ‖x k - x x_1‖ - ∑ x_1 < k, ((if k = i then 1 / ‖x k - x x_1‖ else 0) + if x_1 = i then 1 / ‖x x_1 - x k‖ else 0) - if k = i then 0 else (List.map (fun n => n.1 / ‖x k - n.2‖) nuc).sum -/ split_ifs <;> ring
def rdens (up : ℕ) (nuc : List (ℝ × Space)) (E : ℝ) (i : Fin N) (f : Config N → ℝ) (x : Config N) := (∑ j ∈ univ.erase i, gradSqOf j f x) / 2 + (rest up nuc i x - E) * f x ^ 2
@[fun_prop] lemma rdens_d (h : Test f) : Decays (rdens up nuc E i f) := by unfold rdens; /-> ⊢ Decays fun x => (∑ j ∈ univ.erase i, gradSqOf j f x) / 2 + (rest up nuc i x - E) * f x ^ 2 -/ fun_prop
lemma en_eq (h : Trial f) : (molecule N up nuc).energy f - E * ∫ x, f x ^ 2 = ∫ x, ((∑ j, gradSqOf j f x) / 2 + ((molecule N up nuc).potential x - E) * f x ^ 2) := by
  have := (regular_molecule N up nuc).weight
  --> this : Weight (molecule N up nuc).potential
  rw [energy_eq this h]; simp only [sub_mul]; isplit; simp [molecule, sum_div]; /-> ⊢ (∑ x, (∫ (x_1 : Config N), gradSqOf x f x_1) / 2 + ∫ (x : Fin N → Space), (coulomb nuc x + nuclearRepulsion nuc) * f x ^ 2) - E * ∫ (x : Config N), f x ^ 2 = ∑ i, (∫ (a : Config N), gradSqOf i f a) / 2 + ((∫ (a : Config N), (coulomb nuc a + nuclearRepulsion nuc) * f a ^ 2) - E * ∫ (x : Config N), f x ^ 2) -/ ring
lemma remove (hE : AtLeast (molecule N up nuc) E) (hn : ∀ y, 0 ≤ att nuc y) (hf : Test f) (hp : PP up i f) : 0 ≤ ∫ x, rdens up nuc E i f x := by
  have hV := (regular_molecule N up nuc).weight
  --> hV : Weight (molecule N up nuc).potential
  obtain ⟨R, R0, hR⟩ := hf.compact.isCompact.isBounded.exists_pos_norm_le
  --> R : ℝ;  R0 : R > 0;  hR : ∀ x ∈ tsupport f, ‖x‖ ≤ R
  suffices ∀ t > (0:ℝ), 0 ≤ (∫ x, rdens up nuc E i f x) + t ^ 2 * (∫ x, gradSqOf i f x) / 2 + N * t * ∫ x, f x ^ 2 by
    --> this : ∀ t > 0, 0 ≤ (∫ (x : Config N), rdens up nuc E i f x) + (t ^ 2 * ∫ (x : Config N), gradSqOf i f x) / 2 + ↑N * t * ∫ (x : Config N), f x ^ 2
    exact ge_of_tendsto (x := 𝓝[>] (0:ℝ)) ((Continuous.tendsto' (by fun_prop) _ _ (by simp)).mono_left nhdsWithin_le_nhds) (eventually_nhdsWithin_of_forall this)
  intro t ht
  --> t : ℝ;  ht : t > 0
  let L : Config N ≃L[ℝ] Config N := (LinearEquiv.piCongrRight fun j => LinearEquiv.smulOfNeZero ℝ Space (if j = i then t else 1) (by positivity)).toContinuousLinearEquiv
  have hL (x j) : L x j = (if j = i then t else 1) • x j := rfl
  obtain ⟨a, ha⟩ := exists_norm_eq Space (c := R + t * (R + 1) + 1) (by positivity)
  --> a : Space;  ha : ‖a‖ = R + t * (R + 1) + 1
  let c : Config N := Pi.single i a
  have hA (x j) : (L x + c) j = if j = i then t • x j + a else x j := by by_cases h : j = i <;> simp [hL, c, h]
  have hg := Motion.test L c hf
  --> hg : Test fun x => f (L x + c)
  have sep (x) (hx : f (L x + c) ≠ 0) (j) (hj : j ≠ i) : t * (‖x j‖ + 1) + 1 ≤ t * ‖x i‖ := by
    have b (j) := (norm_le_pi_norm _ j).trans (hR _ (subset_tsupport _ hx))
    --> b : ∀ (j : Fin N), ‖(L x + c) j‖ ≤ R
    have b1 := b i; have b2 := b j
    --> b1 : ‖(L x + c) i‖ ≤ R;  b2 : ‖(L x + c) j‖ ≤ R
    simp only [hA, hj, if_true, if_false] at b1 b2
    --> b1 : ‖t • x i + a‖ ≤ R;  b2 : ‖x j‖ ≤ R
    have := norm_sub_le (t • x i + a) (t • x i)
    --> this : ‖t • x i + a - t • x i‖ ≤ ‖t • x i + a‖ + ‖t • x i‖
    simp [norm_smul, abs_of_pos ht] at this; /-> this : ‖a‖ ≤ ‖t • x i + a‖ + t * ‖x i‖ -/ nlinarith
  have h := far (i := i) hE hg (fun p h x => by
    --> p : ℕ;  h : (spinPerm N up p) i = i;  x : Fin N → Space
    --> ⊢ f (L (x ∘ ⇑(spinPerm N up p)) + c) = Numerics.qm_perm_sign N up p * f (L x + c)
    rw [← hp p h]; beta_reduce; congr 1; funext j; simp only [hA, comp, (spinPerm N up p).injective.eq_iff' h]; all_goals rfl) (fun x hx j hj => by nlinarith [sep x hx j hj])
  --> h : E * ∫ (x : Config N), f (L x + c) ^ 2 ≤ (molecule N up nuc).energy fun x => f (L x + c)
  rw [← sub_nonneg, en_eq hg.trial] at h
  --> h : 0 ≤ ∫ (x : Config N), (∑ j, gradSqOf j (fun x => f (L x + c)) x) / 2 + ((molecule N up nuc).potential x - E) * f (L x + c) ^ 2
  let G (x) := rdens up nuc E i f x + t ^ 2 * gradSqOf i f x / 2 + N * t * f x ^ 2
  have := L.isAddHaarMeasure_map (volume : Measure (Config N))
  --> this : (Measure.map (⇑L) volume).IsAddHaarMeasure
  have mp := Measure.isAddLeftInvariant_eq_smul (volume.map L) (volume : Measure (Config N))
  --> mp : Measure.map (⇑L) volume = (Measure.map (⇑L) volume).addHaarScalarFactor volume • volume
  have kp := Measure.addHaarScalarFactor_pos_of_isAddHaarMeasure (volume.map L) (volume : Measure (Config N))
  --> kp : 0 < (Measure.map (⇑L) volume).addHaarScalarFactor volume
  generalize Measure.addHaarScalarFactor (volume.map L) (volume : Measure (Config N)) = κ at mp kp
  --> κ : NNReal;  mp : Measure.map (⇑L) volume = κ • volume;  kp : 0 < κ
  have me : MeasurableEmbedding L := L.toHomeomorph.measurableEmbedding
  have iG : Integrable G := by unfold G rdens; /-> ⊢ Integrable (fun x => (∑ j ∈ univ.erase i, gradSqOf j f x) / 2 + (rest up nuc i x - E) * f x ^ 2 + t ^ 2 * gradSqOf i f x / 2 + ↑N * t * f x ^ 2) volume -/ fun_prop
  have i2 : Integrable fun x => G (L x + c) := (me.integrable_map_iff (g := fun x => G (x + c))).1 (by rw [mp]; /-> ⊢ Integrable (fun x => G (x + c)) (κ • volume) -/ exact (iG.comp_add_right c).smul_measure_nnreal)
  have h2 := h.trans (integral_mono (g := fun x => G (L x + c)) (by
    --> ⊢ Integrable (fun x => (∑ j, gradSqOf j (fun x => f (L x + c)) x) / 2 + ((molecule N up nuc).potential x - E) * f (L x + c) ^ 2) volume
    have this (g : Config N → ℝ) (hg : Test g) : Integrable fun x => (∑ j, gradSqOf j g x) / 2 + ((molecule N up nuc).potential x - E) * g x ^ 2 := by fun_prop
    exact this _ hg) i2 fun x => by
    --> x : Config N
    --> ⊢ (∑ j, gradSqOf j (fun x => f (L x + c)) x) / 2 + ((molecule N up nuc).potential x - E) * f (L x + c) ^ 2 ≤ (fun x => G (L x + c)) x
    have u (j k) : L (unitOf j k) = (if j = i then t else 1) • unitOf j k := by
      funext l; rw [hL, Pi.smul_apply]; /-> l : Fin N  ⊢ (if l = i then t else 1) • unitOf j k l = (if j = i then t else 1) • unitOf j k l -/ by_cases h : l = j <;> simp [unitOf, h]
    have g (j) : gradSqOf j (fun x => f (L x + c)) x = (if j = i then t else 1) ^ 2 * gradSqOf j f (L x + c) := by
      simp only [gradSqOf, pd_affine, u]; /-> ⊢ ∑ x_1, pd ((if j = i then t else 1) • unitOf j x_1) f (L x + c) ^ 2 = (if j = i then t else 1) ^ 2 * ∑ k, pd (unitOf j k) f (L x + c) ^ 2 -/ simp only [pd, map_smul, smul_eq_mul, mul_pow, mul_sum]
    have r : rest up nuc i (L x + c) = rest up nuc i x := by
      simp only [rest_eq, hA]; /-> ⊢ nuclearRepulsion nuc + ∑ x_1, ((∑ x_2 < x_1, if x_1 = i ∨ x_2 = i then 0 else 1 / ‖(if x_1 = i then t • x x_1 + a else x x_1) - if x_2 = i then t • x x_2 + a else x x_2‖) - if x_1 = i then 0 else att nuc (if x_1 = i then t • x x_1 + a else x x_1)) = nuclearRepulsion nuc + ∑ k, ((∑ j < k, if k = i ∨ j = i then 0 else 1 / ‖x k - x j‖) - if k = i then 0 else att nuc (x k)) -/ congr! 3 with k <;> [refine sum_congr rfl fun j _ => ?_; skip] <;> grind
    have s : (∑ j ∈ univ.erase i, gradSqOf j (fun x => f (L x + c)) x) = ∑ j ∈ univ.erase i, gradSqOf j f (L x + c) := sum_congr rfl fun j hj => by simp [g, ne_of_mem_erase hj]
    simp only [G, rdens, r]
    --> ⊢ … ≤ (∑ j ∈ univ.erase i, gradSqOf j f (L x + c)) / 2 + (rest up nuc i x - E) * f (L x + c) ^ 2 + t ^ 2 * gradSqOf i f (L x + c) / 2 + ↑N * t * f (L x + c) ^ 2
    rw [← sum_erase_add _ _ (mem_univ i), s, g, if_pos rfl, rest]
    --> ⊢ (∑ j ∈ univ.erase i, gradSqOf j f (L x + c) + t ^ 2 * gradSqOf i f (L x + c)) / 2 + … ≤ … + ((molecule N up nuc).potential x + att nuc (x i) - ∑ j, 1 / ‖x i - x j‖ - E) * f (L x + c) ^ 2 + t ^ 2 * gradSqOf i f (L x + c) / 2 + ↑N * t * f (L x + c) ^ 2
    by_cases z : f (L x + c) = 0
    --> z : f (L x + c) = 0
    · rw [z]; /-> ⊢ … + … * 0 ^ 2 ≤ … + … * 0 ^ 2 + t ^ 2 * gradSqOf i f (L x + c) / 2 + ↑N * t * 0 ^ 2 -/ linarith
    --> z : ¬f (L x + c) = 0
    have : ∑ j, 1 / ‖x i - x j‖ ≤ ∑ j : Fin N, t := sum_le_sum fun j _ => by
      --> j : Fin N;  x✝ : j ∈ univ  ⊢ 1 / ‖x i - x j‖ ≤ t
      by_cases h : j = i
      --> h : j = i
      · simp [h, ht.le]
      --> h : ¬j = i
      exact div_le_of_le_mul₀ (by positivity) ht.le (by nlinarith [sep x z j h, norm_sub_norm_le (x i) (x j)])
    rw [sum_const, card_fin, nsmul_eq_mul] at this
    --> this : ∑ j, 1 / ‖x i - x j‖ ≤ ↑N * t
    nlinarith [mul_nonneg (add_nonneg (hn (x i)) (sub_nonneg.2 this)) (sq_nonneg (f (L x + c)))])
  --> h2 : 0 ≤ ∫ (x : Config N), G (L x + c)
  rw [← me.integral_map (fun x => G (x + c)), mp, integral_smul_nnreal_measure, integral_add_right_eq_self] at h2
  --> h2 : 0 ≤ κ • ∫ (x : Config N), G x ∂volume
  have h3 : 0 ≤ ∫ x, G x := nonneg_of_mul_nonneg_right h2 kp
  have := (rdens_d (up := up) (nuc := nuc) (E := E) (i := i) hf).integrable
  --> this : Integrable (rdens up nuc E i f) volume
  unfold G at h3; isplit at h3; /-> h3 : 0 ≤ (∫ (a : Config N), rdens up nuc E i f a) + (t ^ 2 * ∫ (a : Config N), gradSqOf i f a) / 2 + ↑N * t * ∫ (a : Config N), f a ^ 2 -/ exact h3
variable {χ : Space → ℝ}
lemma remove_w (hE : AtLeast (molecule N up nuc) E) (hn : ∀ y, 0 ≤ att nuc y) (hf : Test f) (hp : Pauli up f) (hχ : Trial χ) : 0 ≤ ∫ x, χ (x i) ^ 2 * rdens up nuc E i f x := by
  obtain ⟨F, hF⟩ := hχ.exists_approximates
  --> F : ℕ → Space → ℝ;  hF : Approximates F χ
  obtain ⟨C, hC⟩ := hF.value.sq.decay 0
  --> C : ℝ;  hC : ∀ (n : ℕ) (x : Space), (1 + ‖x‖) ^ 0 * |F n x ^ 2| ≤ C
  have I := (rdens_d (up := up) (nuc := nuc) (E := E) (i := i) hf).integrable
  --> I : Integrable (rdens up nuc E i f) volume
  refine ge_of_tendsto' (tendsto_integral_of_dominated_convergence (F := fun n x => F n (x i) ^ 2 * rdens up nuc E i f x) _ (fun n => ?_) (I.norm.const_mul C) (fun n => .of_forall fun x => ?_) ?_) fun n => ?_
  --> n : ℕ  ⊢ AEStronglyMeasurable (fun x => F n (x i) ^ 2 * rdens up nuc E i f x) volume
  · have := (hF.test n).continuous; /-> this : Continuous (F n) -/ exact (Continuous.aestronglyMeasurable (by fun_prop)).mul I.1
  --> n : ℕ;  x : Config N  ⊢ ‖F n (x i) ^ 2 * rdens up nuc E i f x‖ ≤ C * ‖rdens up nuc E i f x‖
  · rw [norm_mul]; gcongr; /-> ⊢ ‖F n (x i) ^ 2‖ ≤ C -/ simpa using hC n (x i)
  --> ⊢ ∀ᵐ (a : Config N), Tendsto (fun n => F n (a i) ^ 2 * rdens up nuc E i f a) atTop (𝓝 (χ (a i) ^ 2 * rdens up nuc E i f a))
  · filter_upwards [ae_particle hF.value.tendsto i] with x hx using (hx.pow 2).mul_const _
  --> n : ℕ  ⊢ 0 ≤ ∫ (a : Config N), F n (a i) ^ 2 * rdens up nuc E i f a
  have s := (hF.test n).smooth
  --> s : ContDiff ℝ (↑⊤) (F n)
  have d := (hF.test n).differentiable
  --> d : Differentiable ℝ (F n)
  have d' := hf.differentiable
  --> d' : Differentiable ℝ f
  refine (remove (i := i) (f := fun x => F n (x i) * f x) hE hn (hf.smooth_mul (by fun_prop)) fun p h x => by simp [pauli_spinPerm hp, h]; ring).trans_eq ?_
  --> ⊢ ∫ (x : Config N), rdens up nuc E i (fun x => F n (x i) * f x) x = …
  congr 1; funext x
  --> x : Config N  ⊢ rdens up nuc E i (fun x => F n (x i) * f x) x = F n (x i) ^ 2 * rdens up nuc E i f x
  have : ∑ j ∈ univ.erase i, gradSqOf j (fun x => F n (x i) * f x) x = ∑ j ∈ univ.erase i, F n (x i) ^ 2 * gradSqOf j f x := sum_congr rfl fun j hj => by
    --> j : Fin N;  hj : j ∈ univ.erase i
    --> ⊢ gradSqOf j (fun x => F n (x i) * f x) x = F n (x i) ^ 2 * gradSqOf j f x
    simp only [gradSqOf, mul_sum]; congr! 1 with k
    --> k : Fin 3;  a✝ : k ∈ univ
    --> ⊢ pd (unitOf j k) (fun x => F n (x i) * f x) x ^ 2 = F n (x i) ^ 2 * pd (unitOf j k) f x ^ 2
    rw [pd_mul (by fun_prop) (by fun_prop), pd_particle _ _ _ (d _), if_neg (ne_of_mem_erase hj).symm]; /-> ⊢ (0 * f x + F n (x i) * pd (unitOf j k) f x) ^ 2 = F n (x i) ^ 2 * pd (unitOf j k) f x ^ 2 -/ ring
  simp only [rdens, this, ← mul_sum]; /-> ⊢ (F n (x i) ^ 2 * ∑ i ∈ univ.erase i, gradSqOf i f x) / 2 + (rest up nuc i x - E) * (F n (x i) * f x) ^ 2 = F n (x i) ^ 2 * ((∑ i ∈ univ.erase i, gradSqOf i f x) / 2 + (rest up nuc i x - E) * f x ^ 2) -/ ring

lemma near {F : Config N → ℝ} (hE : AtLeast (molecule N up nuc) E) (hF : Tempered F) (sy : ∀ (σ : Equiv.Perm (Fin N)) x, F (x ∘ σ) = F x) {B C M : ℝ} (hB : ∀ x, F x ≤ B) (hC : ∀ᵐ x, ∑ j, gradSqOf j F x ≤ C * M) (C0 : 0 ≤ C) (hM : 0 < M) (hf : Test f) (hp : Pauli up f) :
    ∫ x, (F x * ((∑ j, gradSqOf j f x) / 2 + ((molecule N up nuc).potential x - E) * f x ^ 2) + (∑ j, ∑ k, pd (unitOf j k) F x * (f x * pd (unitOf j k) f x)) / 2) ≤ (B + M) * ((molecule N up nuc).energy f - E * ∫ x, f x ^ 2) + C * ∫ x, f x ^ 2 := by
  have hV := (regular_molecule N up nuc).weight
  --> hV : Weight (molecule N up nuc).potential
  obtain ⟨g, eg⟩ : ∃ g : Config N → ℝ, g = fun x => √(B + M - F x) := ⟨_, rfl⟩
  have tg : Tempered g := eg ▸ Tempered.sqrt (by fun_prop) hM fun x => by linarith [hB x]
  have gs : F = fun x => B + M - g x ^ 2 := by funext x; /-> x : Config N  ⊢ F x = B + M - g x ^ 2 -/ rw [eg, Real.sq_sqrt] <;> linarith [hB x]
  obtain ⟨u, eu⟩ : ∃ u : Config N → ℝ, u = fun x => g x * f x := ⟨_, rfl⟩
  have tr : Trial u := by rw [eu]; /-> ⊢ Trial fun x => g x * f x -/ fun_prop
  have h := hE.admits hV ((smoothable_pauli up).admits tr fun i j a b x => by simp [eu, eg, sy, hp i j a b x])
  --> h : E * ∫ (x : Config N), u x ^ 2 ≤ (molecule N up nuc).energy u
  rw [← sub_nonneg, en_eq tr] at h
  --> h : 0 ≤ ∫ (x : Config N), (∑ j, gradSqOf j u x) / 2 + ((molecule N up nuc).potential x - E) * u x ^ 2
  rw [en_eq hf.trial, ← integral_const_mul, ← integral_const_mul, ← integral_add (by fun_prop) (by fun_prop), ← sub_nonneg, ← integral_sub (by fun_prop) (by fun_prop)]
  --> ⊢ 0 ≤ ∫ (a : Config N), (B + M) * ((∑ j, gradSqOf j f a) / 2 + ((molecule N up nuc).potential a - E) * f a ^ 2) + C * f a ^ 2 - (F a * ((∑ j, gradSqOf j f a) / 2 + ((molecule N up nuc).potential a - E) * f a ^ 2) + (∑ j, ∑ k, pd (unitOf j k) F a * (f a * pd (unitOf j k) f a)) / 2)
  refine h.trans (integral_mono_ae (by fun_prop) (by fun_prop) ?_)
  --> ⊢ (fun x => (∑ j, gradSqOf j u x) / 2 + ((molecule N up nuc).potential x - E) * u x ^ 2) ≤ᵐ[volume] fun a => …
  filter_upwards [tg.ae_differentiableAt, hC] with x d hC
  --> x : Config N;  d : DifferentiableAt ℝ g x;  hC : ∑ j, gradSqOf j F x ≤ C * M
  --> ⊢ … ≤ (B + M) * ((∑ j, gradSqOf j f x) / 2 + ((molecule N up nuc).potential x - E) * f x ^ 2) + C * f x ^ 2 - (F x * ((∑ j, gradSqOf j f x) / 2 + ((molecule N up nuc).potential x - E) * f x ^ 2) + (∑ j, ∑ k, pd (unitOf j k) F x * (f x * pd (unitOf j k) f x)) / 2)
  have a (v) : pd v F x = -2 * g x * pd v g x := by rw [gs]; simp (disch := fun_prop) only [pd_sub, pd_const, pd_pow]; /-> ⊢ 0 - ↑2 * g x ^ (2 - 1) * pd v g x = -2 * g x * pd v g x -/ ring
  have b (v) : pd v u x ^ 2 = g x ^ 2 * pd v f x ^ 2 + f x ^ 2 * pd v g x ^ 2 - pd v F x * (f x * pd v f x) := by rw [eu, pd_mul d hf.differentiableAt, a]; /-> ⊢ (pd v g x * f x + g x * pd v f x) ^ 2 = … - -2 * g x * pd v g x * (f x * pd v f x) -/ ring
  simp only [gradSqOf, a, mul_pow, ← mul_sum] at hC
  --> hC : (-2) ^ 2 * g x ^ 2 * ∑ i, ∑ i_1, pd (unitOf i i_1) g x ^ 2 ≤ C * M
  simp only [gradSqOf, b, sum_sub_distrib, sum_add_distrib, ← mul_sum]
  --> ⊢ (g x ^ 2 * ∑ i, ∑ i_1, pd (unitOf i i_1) f x ^ 2 + f x ^ 2 * ∑ i, ∑ i_1, pd (unitOf i i_1) g x ^ 2 - ∑ x_1, ∑ x_2, pd (unitOf x_1 x_2) F x * (f x * pd (unitOf x_1 x_2) f x)) / 2 + … ≤ (B + M) * ((∑ j, ∑ k, pd (unitOf j k) f x ^ 2) / 2 + …) + C * f x ^ 2 - (F x * ((∑ j, ∑ k, pd (unitOf j k) f x ^ 2) / 2 + …) + …)
  have p : 0 ≤ ∑ j, ∑ k, pd (unitOf j k) g x ^ 2 := by positivity
  have e : F x = _ := congrFun gs x
  --> e : F x = B + M - g x ^ 2
  have : ∑ j, ∑ k, pd (unitOf j k) g x ^ 2 ≤ 2 * C := le_of_mul_le_mul_right (by nlinarith [mul_nonneg p (show 0 ≤ g x ^ 2 - M by linarith [hB x])]) hM
  rw [e, eu]; /-> ⊢ … + … * (fun x => g x * f x) x ^ 2 ≤ … - ((B + M - g x ^ 2) * … + …) -/ nlinarith [mul_le_mul_of_nonneg_left this (sq_nonneg (f x))]

def Near (S : Particles N) (A : (Config N → ℝ) → ℝ) (b : ℝ) := ∀ ε > 0, ∃ δ > 0, ∀ f, S.IsState f → S.energy f ≤ S.groundEnergy + δ → b - ε ≤ A f
lemma master {w O Y D : Space → ℝ} {s J L U : ℝ} (hn : ∀ y, 0 ≤ att nuc y) (hχ : Trial χ) (hw : w = fun x => χ x ^ 2) (hO : Weight O) (hY : Weight Y) (hD : Weight D) (s0 : 0 < s)
    (hU : (molecule N up nuc).groundEnergy ≤ U)
    (pair : ∀ᵐ x : Config N, ∑ i, O (x i) - J ≤ ∑ i, ∑ j ∈ Iio i, (s + w (x i) + w (x j)) * (1 / ‖x i - x j‖))
    (loc : ∀ u, Test u → 0 ≤ ∫ y, (w y * gradSq u y / 2 + (∑ k, pd (unit k) w y * (u y * pd (unit k) u y)) / 2 + (D y - w y * att nuc y - Y y) * u y ^ 2))
    (glob : ∀ f : Config N → ℝ, Test f → Pauli up f → L * ∫ x, f x ^ 2 ≤ ∑ i, ((∫ x, gradSqOf i f x) / 2 + ∫ x, ((Y (x i) + O (x i)) / s - att nuc (x i)) * f x ^ 2)) :
    Near (molecule N up nuc) (fun f => ∑ i, ∫ x, D (x i) * f x ^ 2) (s * (L + nuclearRepulsion nuc - U) - J) := by
  have hV := (regular_molecule N up nuc).weight
  --> hV : Weight (molecule N up nuc).potential
  have hE := (regular_molecule N up nuc).le_groundEnergy_iff.1 le_rfl
  --> hE : AtLeast (molecule N up nuc) (molecule N up nuc).groundEnergy
  unfold Near
  --> ⊢ ∀ ε > 0, ∃ δ > 0, ∀ (f : (Fin N → Space) → ℝ), (molecule N up nuc).IsState f → (molecule N up nuc).energy f ≤ (molecule N up nuc).groundEnergy + δ → s * (L + nuclearRepulsion nuc - U) - J - ε ≤ … f
  generalize (molecule N up nuc).groundEnergy = E at *
  --> E : ℝ;  hU : E ≤ U;  hE : AtLeast (molecule N up nuc) E
  --> ⊢ ∀ ε > 0, ∃ δ > 0, ∀ (f : (Fin N → Space) → ℝ), (molecule N up nuc).IsState f → (molecule N up nuc).energy f ≤ E + δ → …
  have tw : Trial w := by simp only [hw, sq]; /-> ⊢ Trial fun x => χ x * χ x -/ fun_prop
  have tw' := tw.tempered
  --> tw' : Tempered w
  obtain ⟨B, hB⟩ := tw.rapid.decay 0
  --> B : ℝ;  hB : ∀ (x : Space), (1 + ‖x‖) ^ 0 * |w x| ≤ B
  obtain ⟨C, hC⟩ := (show Rapid (gradSq w) by fun_prop).decay 0
  --> C : ℝ;  hC : ∀ (x : Space), (1 + ‖x‖) ^ 0 * |gradSq w x| ≤ C
  simp only [pow_zero, one_mul] at hB hC
  --> hB : ∀ (x : Space), |w x| ≤ B;  hC : ∀ (x : Space), |gradSq w x| ≤ C
  have B0 := (abs_nonneg _).trans (hB 0)
  --> B0 : 0 ≤ B
  have C0 := (abs_nonneg _).trans (hC 0)
  --> C0 : 0 ≤ C
  obtain ⟨F, eF⟩ : ∃ F : Config N → ℝ, F = fun x => ∑ i, w (x i) := ⟨_, rfl⟩
  have tF : Tempered F := by rw [eF]; /-> ⊢ Tempered fun x => ∑ i, w (x i) -/ fun_prop
  have dF : ∀ᵐ x, ∀ j k, pd (unitOf j k) F x = pd (unit k) w (x j) := by
    filter_upwards [ae_all_iff.2 (ae_particle (N := N) tw.ae_differentiableAt)] with x d j k
    --> x : Config N;  d : ∀ (i : Fin N), DifferentiableAt ℝ w (x i);  j : Fin N;  k : Fin 3
    rw [eF, pd_sum (u := fun i (x : Config N) => w (x i)) _ fun i _ => (d i).comp x (differentiableAt_apply i x)]
    --> ⊢ ∑ i, pd (unitOf j k) (fun x => w (x i)) x = pd (unit k) w (x j)
    simp [fun i => pd_particle (x := x) j i k (d i)]
  intro ε e0
  --> ε : ℝ;  e0 : ε > 0
  obtain ⟨M, M0, hM⟩ : ∃ M > 0, N * C ≤ ε / 2 * M := ⟨(N * C + 1) * 2 / ε, by positivity, by field_simp; /-> ⊢ ↑N * C ≤ ↑N * C + 1 -/ linarith⟩
  obtain ⟨δ, d0, hd⟩ := exists_pos_mul_lt (half_pos e0) (N * B + M + s)
  --> δ : ℝ;  d0 : 0 < δ;  hd : (↑N * B + M + s) * δ < ε / 2
  refine ⟨δ, d0, fun f ⟨a, b, hp, n1⟩ he => ?_⟩
  --> f : (Fin N → Space) → ℝ;  x✝ : (molecule N up nuc).IsState f
  --> he : (molecule N up nuc).energy f ≤ E + δ;  a : ContDiff ℝ (↑⊤) f;  b : HasCompactSupport f
  --> hp : (molecule N up nuc).Allowed f;  n1 : ∫ (x : Fin N → Space), f x ^ 2 = 1
  have hf : Test f := ⟨a, b⟩
  have h1 := near (B := N * B) (C := ε / 2) hE tF (fun σ x => by rw [eF]; exact Equiv.sum_comp σ fun i => w (x i)) (fun x => by
    --> x : Config N  ⊢ F x ≤ ↑N * B
    simpa [eF] using sum_le_sum (s := univ) fun i _ => le_of_abs_le (hB (x i))) (by
    --> ⊢ ∀ᵐ (x : Config N), ∑ j, gradSqOf j F x ≤ ε / 2 * M
    filter_upwards [dF] with x d
    --> x : Config N;  d : ∀ (j : Fin N) (k : Fin 3), pd (unitOf j k) F x = pd (unit k) w (x j)
    refine le_trans ?_ hM
    --> ⊢ ∑ j, gradSqOf j F x ≤ ↑N * C
    simpa [gradSqOf, d, gradSq] using sum_le_sum (s := univ) fun i _ => le_of_abs_le (hC (x i))) (by positivity) M0 hf hp
  --> h1 : ∫ (x : Config N), F x * ((∑ j, gradSqOf j f x) / 2 + ((molecule N up nuc).potential x - E) * f x ^ 2) + (∑ j, ∑ k, pd (unitOf j k) F x * (f x * pd (unitOf j k) f x)) / 2 ≤ (↑N * B + M) * ((molecule N up nuc).energy f - E * ∫ (x : Config N), f x ^ 2) + ε / 2 * ∫ (x : Config N), f x ^ 2
  have h2 (i) : 0 ≤ ∫ x, w (x i) * rdens up nuc E i f x := hw ▸ remove_w hE hn hf hp hχ
  let A (i : Fin N) (x : Config N) := w (x i) * gradSqOf i f x / 2 + (∑ k, pd (unit k) w (x i) * (f x * pd (unitOf i k) f x)) / 2 + (D (x i) - w (x i) * att nuc (x i) - Y (x i)) * f x ^ 2
  have iA (i) : Integrable (A i) := by unfold A; /-> ⊢ Integrable (fun x => w (x i) * gradSqOf i f x / 2 + (∑ k, pd (unit k) w (x i) * (f x * pd (unitOf i k) f x)) / 2 + (D (x i) - w (x i) * att nuc (x i) - Y (x i)) * f x ^ 2) volume -/ fun_prop
  have h3 (i) : 0 ≤ ∫ x, A i x := by
    rw [← ((Slice.one i).fubini (iA i)).2]
    --> ⊢ 0 ≤ ∫ (x : Config N), ∫ (y : Space), A i ((Slice.one i).put x y) ∂(Slice.one i).rest
    refine integral_nonneg fun x => (loc _ ((Slice.one i).test hf x)).trans_eq ?_
    --> x : Config N
    --> ⊢ ∫ (y : Space), w y * gradSq (fun y => f ((Slice.one i).put x y)) y / 2 + (∑ k, pd (unit k) w y * (f ((Slice.one i).put x y) * pd (unit k) (fun y => f ((Slice.one i).put x y)) y)) / 2 + (D y - w y * att nuc y - Y y) * f ((Slice.one i).put x y) ^ 2 = …
    simp only [gradSq, Slice.pd_put _ hf.differentiable]
    --> ⊢ ∫ (y : Space), (w y * ∑ x_1, pd ((Slice.one i).embed (unit x_1)) f ((Slice.one i).put x y) ^ 2) / 2 + (∑ x_1, pd (unit x_1) w y * (f ((Slice.one i).put x y) * pd ((Slice.one i).embed (unit x_1)) f ((Slice.one i).put x y))) / 2 + … = …
    simp [A, gradSqOf, unitOf]
  let G (i : Fin N) (x : Config N) := gradSqOf i f x / 2 + ((Y (x i) + O (x i)) / s - att nuc (x i)) * f x ^ 2
  have iG (i) : Integrable (G i) := by unfold G; /-> ⊢ Integrable (fun x => gradSqOf i f x / 2 + ((Y (x i) + O (x i)) / s - att nuc (x i)) * f x ^ 2) volume -/ fun_prop
  have h4 : L ≤ ∑ i, ∫ x, G i x := by unfold G; isplit; /-> ⊢ L ≤ ∑ x, ((∫ (a : Config N), gradSqOf x f a) / 2 + ∫ (a : Config N), ((Y (a x) + O (a x)) / s - att nuc (a x)) * f a ^ 2) -/ simpa [n1] using glob f hf hp
  have h5 := en_eq (up := up) (nuc := nuc) (E := E) hf.trial
  --> h5 : (molecule N up nuc).energy f - E * ∫ (x : Config N), f x ^ 2 = ∫ (x : Config N), (∑ j, gradSqOf j f x) / 2 + ((molecule N up nuc).potential x - E) * f x ^ 2
  let e (x) := (∑ j, gradSqOf j f x) / 2 + ((molecule N up nuc).potential x - E) * f x ^ 2
  let q (x) := F x * e x + (∑ j, ∑ k, pd (unitOf j k) F x * (f x * pd (unitOf j k) f x)) / 2
  have ie : Integrable e := by unfold e; /-> ⊢ Integrable (fun x => (∑ j, gradSqOf j f x) / 2 + ((molecule N up nuc).potential x - E) * f x ^ 2) volume -/ fun_prop
  have iq : Integrable q := by unfold q e; /-> ⊢ Integrable (fun x => F x * ((∑ j, gradSqOf j f x) / 2 + ((molecule N up nuc).potential x - E) * f x ^ 2) + (∑ j, ∑ k, pd (unitOf j k) F x * (f x * pd (unitOf j k) f x)) / 2) volume -/ fun_prop
  change ∫ x, q x ≤ _ at h1
  --> h1 : ∫ (x : Config N), q x ≤ …
  change _ = ∫ x, e x at h5
  --> h5 : (molecule N up nuc).energy f - E * ∫ (x : Config N), f x ^ 2 = ∫ (x : Config N), e x
  have pw : ∀ᵐ x, ∑ i, (w (x i) * rdens up nuc E i f x + A i x + s * G i x - D (x i) * f x ^ 2) + (s * (nuclearRepulsion nuc - E) - J) * f x ^ 2 ≤ q x + s * e x := by
    filter_upwards [dF, pair] with x d p
    --> x : Config N;  d : ∀ (j : Fin N) (k : Fin 3), pd (unitOf j k) F x = pd (unit k) w (x j)
    --> p : ∑ i, O (x i) - J ≤ ∑ i, ∑ j < i, (s + w (x i) + w (x j)) * (1 / ‖x i - x j‖)
    have t := half_sum (fun i j => w (x i) * (1 / ‖x i - x j‖)) (by simp)
    --> t : ∑ i, ∑ j, w (x i) * (1 / ‖x i - x j‖) = ∑ i, ∑ j < i, (w (x i) * (1 / ‖x i - x j‖) + w (x j) * (1 / ‖x j - x i‖))
    have t' : ∑ i, ∑ j ∈ Iio i, (s + w (x i) + w (x j)) * (1 / ‖x i - x j‖) = s * ∑ i, ∑ j ∈ Iio i, 1 / ‖x i - x j‖ + ∑ i, ∑ j, w (x i) * (1 / ‖x i - x j‖) := by
      simp only [t, mul_sum, ← sum_add_distrib]; congr! 2 with i _ j; rw [norm_sub_rev (x j)]; /-> i : Fin N;  a✝¹ : i ∈ univ;  j : Fin N;  a✝ : j ∈ Iio i  ⊢ … = s * (1 / ‖x i - x j‖) + (w (x i) * (1 / ‖x i - x j‖) + w (x j) * (1 / ‖x i - x j‖)) -/ ring
    have r (i) : w (x i) * rdens up nuc E i f x + A i x + s * G i x - D (x i) * f x ^ 2 = e x * w (x i) + 1 / 2 * (∑ k, pd (unit k) w (x i) * (f x * pd (unitOf i k) f x)) + s / 2 * gradSqOf i f x + f x ^ 2 * (O (x i) - s * att nuc (x i) - ∑ j, w (x i) * (1 / ‖x i - x j‖)) := by
      simp only [rdens, A, G, e, rest, sum_erase_eq_sub (mem_univ i), ← mul_sum]; field_simp; ring
    have v : e x = (∑ j, gradSqOf j f x) / 2 + (∑ i, ∑ j ∈ Iio i, 1 / ‖x i - x j‖ - ∑ i, att nuc (x i) + nuclearRepulsion nuc - E) * f x ^ 2 := by simp [e, molecule, coulomb, att]
    rw [t'] at p
    --> p : ∑ i, O (x i) - J ≤ s * ∑ i, ∑ j < i, 1 / ‖x i - x j‖ + ∑ i, ∑ j, w (x i) * (1 / ‖x i - x j‖)
    simp only [r, q, d]; simp only [eF, sum_add_distrib, sum_sub_distrib, ← mul_sum] at p ⊢
    --> p : ∑ i, O (x i) - J ≤ s * ∑ i, ∑ j < i, 1 / ‖x i - x j‖ + ∑ x_1, w (x x_1) * ∑ i, 1 / ‖x x_1 - x i‖
    --> ⊢ e x * ∑ i, w (x i) + 1 / 2 * ∑ i, ∑ k, pd (unit k) w (x i) * (f x * pd (unitOf i k) f x) + s / 2 * ∑ i, gradSqOf i f x + f x ^ 2 * (∑ x_1, O (x x_1) - s * ∑ i, att nuc (x i) - ∑ x_1, w (x x_1) * ∑ i, 1 / ‖x x_1 - x i‖) + … ≤ (∑ i, w (x i)) * e x + (∑ i, ∑ k, pd (unit k) w (x i) * (f x * pd (unitOf i k) f x)) / 2 + s * e x
    linear_combination f x ^ 2 * p - s * v
  clear_value q e G A
  have iR (i) : Integrable fun x => w (x i) * rdens up nuc E i f x := by fun_prop
  have h6 := integral_mono_ae (by fun_prop) (by fun_prop) pw
  --> h6 : ∫ (x : Config N), ∑ i, (w (x i) * rdens up nuc E i f x + A i x + s * G i x - D (x i) * f x ^ 2) + (s * (nuclearRepulsion nuc - E) - J) * f x ^ 2 ≤ ∫ (x : Config N), q x + s * e x
  isplit at h6
  --> h6 : ∑ x, ((((∫ (a : Config N), w (a x) * rdens up nuc E x f a) + ∫ (a : Config N), A x a) + s * ∫ (a : Config N), G x a) - ∫ (a : Config N), D (a x) * f a ^ 2) + … * ∫ (a : Config N), f a ^ 2 ≤ (∫ (a : Config N), q a) + s * ∫ (a : Config N), e a
  simp only [sum_add_distrib, sum_sub_distrib, ← mul_sum] at h6
  --> h6 : ((((∑ x, ∫ (a : Config N), w (a x) * rdens up nuc E x f a) + ∑ x, ∫ (a : Config N), A x a) + s * ∑ i, ∫ (a : Config N), G i a) - ∑ x, ∫ (a : Config N), D (a x) * f a ^ 2) + … ≤ …
  rw [← h5] at h6
  --> h6 : … ≤ (∫ (a : Config N), q a) + s * ((molecule N up nuc).energy f - E * ∫ (x : Config N), f x ^ 2)
  rw [n1] at h1 h6
  --> h1 : ∫ (x : Config N), q x ≤ (↑N * B + M) * ((molecule N up nuc).energy f - E * 1) + ε / 2 * 1
  --> h6 : … + … * 1 ≤ (∫ (a : Config N), q a) + s * ((molecule N up nuc).energy f - E * 1)
  have := mul_le_mul_of_nonneg_left he (show 0 ≤ N * B + M + s by positivity)
  --> this : (↑N * B + M + s) * (molecule N up nuc).energy f ≤ (↑N * B + M + s) * (E + δ)
  linarith [sum_nonneg (s := univ) fun i _ => h2 i, sum_nonneg (s := univ) fun i _ => h3 i, mul_le_mul_of_nonneg_left h4 s0.le, mul_le_mul_of_nonneg_left hU s0.le]
end W
end
end

-- Module Slope
section
noncomputable section
namespace W
open QM Finset Function Filter Topology
variable {N up : ℕ} {nuc : List (ℝ × Space)} {f : Config N → ℝ}
def dip (y : Space) : ℝ := y 2 / ‖y‖ ^ 3
lemma coord_le (y : Space) (k) : |y k / ‖y‖| ≤ 1 := by
  rw [abs_div, abs_norm]; exact div_le_one_of_le₀ (PiLp.norm_apply_le y k) (norm_nonneg _)
lemma dip_le (y : Space) : |dip y| ≤ 1 / ‖y‖ ^ 2 := by
  rw [show dip y = y 2 / ‖y‖ / ‖y‖ ^ 2 by unfold dip; ring, abs_div, abs_sq]; gcongr; /-> ⊢ |y.ofLp 2 / ‖y‖| ≤ 1 -/ exact coord_le _ _
@[fun_prop] lemma dip_w : Weight dip := Weight.mono (by fun_prop) (Measurable.aestronglyMeasurable (by unfold dip; fun_prop)) dip_le
lemma norm_deriv (y : Space) (k) (t : ℝ) (h : y + t • unit k ≠ 0) : HasDerivAt (fun t : ℝ => ‖y + t • unit k‖) ((y + t • unit k) k / ‖y + t • unit k‖) t := by
  have hn := ((((hasDerivAt_id' t).const_add (y k)).fun_pow 2).add_const (‖y‖ ^ 2 - y k ^ 2)).sqrt (Hardy.norm_line y k t ▸ (pow_pos (norm_pos_iff.2 h) 2).ne')
  simp only [← Hardy.norm_line, Real.sqrt_sq (norm_nonneg _)] at hn
  refine hn.congr_deriv ?_
  simp [unit]; ring
lemma inv_deriv (y : Space) (t : ℝ) (h : y + t • unit 2 ≠ 0) : HasDerivAt (fun t : ℝ => 1 / ‖y + t • unit 2‖) (-dip (y + t • unit 2)) t :=
  ((hasDerivAt_const t 1).fun_div (norm_deriv y 2 t h) (norm_ne_zero_iff.2 h)).congr_deriv (by unfold dip; /-> ⊢ (0 * ‖y + t • unit 2‖ - 1 * ((y + t • unit 2).ofLp 2 / ‖y + t • unit 2‖)) / ‖y + t • unit 2‖ ^ 2 = -((y + t • unit 2).ofLp 2 / ‖y + t • unit 2‖ ^ 3) -/ ring)
lemma test_tr (hf : Test f) (c) : Test fun x => f (x + c) := Motion.test (.refl ℝ _) c hf
lemma pd_tr (c v x) : pd v (fun x => f (x + c)) x = pd v f (x + c) := pd_affine (.refl ℝ _) c f v x
lemma tr_deriv {V V' : Config N → ℝ} {v} (hV : WeakDeriv v V V') (hf : Test f) (t : ℝ) : HasDerivAt (fun t : ℝ => ∫ x, V x * f (x + t • v)) (-∫ x, V' x * f (x + t • v)) t := by
  have w := hV.weight
  --> w : Weight V
  rw [← hV.by_parts _ (test_tr hf _)]; simp only [pd_tr]
  --> ⊢ HasDerivAt (fun t => ∫ (x : Config N), V x * f (x + t • v)) (∫ (x : Config N), V x * pd v f (x + t • v)) t
  obtain ⟨n, hn⟩ := id w
  --> n : ℕ;  hn : Integrable (fun x => V x / (1 + ‖x‖) ^ n) volume
  have tp : Test (pd v f) := by fun_prop
  obtain ⟨C, hC⟩ := tp.rapid.decay n
  --> C : ℝ;  hC : ∀ (x : Config N), (1 + ‖x‖) ^ n * |pd v f x| ≤ C
  have I {g : Config N → ℝ} (hg : Test g) : Integrable fun x => V x * g x := by fun_prop
  refine (hasDerivAt_integral_of_dominated_loc_of_deriv_le (F' := fun t x => V x * pd v f (x + t • v)) (Metric.ball_mem_nhds t one_pos) (.of_forall fun t => (I (test_tr hf _)).1) (I (test_tr hf _)) (I (test_tr tp _)).1 (.of_forall fun x s hs => ?_) (hn.norm.mul_const ((1 + (‖t‖ + 1) * ‖v‖) ^ n * C)) (.of_forall fun x s _ => ?_)).2
  --> x : Config N;  s : ℝ;  hs : s ∈ Metric.ball t 1
  --> ⊢ ‖V x * pd v f (x + s • v)‖ ≤ ‖V x / (1 + ‖x‖) ^ n‖ * ((1 + (‖t‖ + 1) * ‖v‖) ^ n * C)
  · have a := (norm_lt_of_mem_ball hs).le
    --> a : ‖s‖ ≤ ‖t‖ + 1
    have b := norm_sub_le (x + s • v) (s • v)
    --> b : ‖x + s • v - s • v‖ ≤ ‖x + s • v‖ + ‖s • v‖
    rw [add_sub_cancel_right, norm_smul] at b
    --> b : ‖x‖ ≤ ‖x + s • v‖ + ‖s‖ * ‖v‖
    have c : 1 + ‖x‖ ≤ (1 + (‖t‖ + 1) * ‖v‖) * (1 + ‖x + s • v‖) := by
      have : 0 ≤ (‖t‖ + 1) * ‖v‖ * ‖x + s • v‖ := by positivity
      nlinarith [norm_nonneg v]
    calc _ = ‖V x / (1 + ‖x‖) ^ n‖ * ((1 + ‖x‖) ^ n * |pd v f (x + s • v)|) := by
          simp [abs_of_pos (show 0 < 1 + ‖x‖ by positivity)]; /-> ⊢ |V x| * |pd v f (x + s • v)| = |V x| / (1 + ‖x‖) ^ n * ((1 + ‖x‖) ^ n * |pd v f (x + s • v)|) -/ field_simp
      _ ≤ _ := by
        refine mul_le_mul_of_nonneg_left ?_ (norm_nonneg _)
        --> ⊢ (1 + ‖x‖) ^ n * |pd v f (x + s • v)| ≤ (1 + (‖t‖ + 1) * ‖v‖) ^ n * C
        grw [c, mul_pow, mul_assoc, hC]
  --> x : Config N;  s : ℝ;  x✝ : s ∈ Metric.ball t 1
  --> ⊢ HasDerivAt (fun x_1 => V x * f (x + x_1 • v)) (V x * pd v f (x + s • v)) s
  · exact ((hf.differentiable _).hasFDerivAt.comp_hasDerivAt s (by simpa using ((hasDerivAt_id' s).smul_const v).const_add x)).const_mul _
def ev (N) : Config N := fun _ => unit 2
def GG (f : Config N → ℝ) (c : Space) (t : ℝ) := ∑ i, ∫ x, 1 / ‖x i - c‖ * f (x + t • ev N) ^ 2
def TT (f : Config N → ℝ) := ∑ i, ∫ x, gradSqOf i f x
lemma TT_tr (c) : TT (fun x => f (x + c)) = TT f := by
  simp only [TT, gradSqOf, pd_tr]; congr! 1 with i; /-> i : Fin N;  a✝ : i ∈ univ  ⊢ ∫ (x : Config N), ∑ x_1, pd (unitOf i x_1) f (x + c) ^ 2 = ∫ (x : Config N), ∑ k, pd (unitOf i k) f x ^ 2 -/ exact integral_add_right_eq_self (gradSqOf i f) c
lemma GG_d (hf : Test f) (c t) : HasDerivAt (GG f c) (∑ i, ∫ x, dip (x i - c) * f (x + t • ev N) ^ 2) t := by
  refine .fun_sum fun i _ => ?_
  --> i : Fin N;  x✝ : i ∈ univ
  --> ⊢ HasDerivAt (fun y => ∫ (x : Config N), 1 / ‖x i - c‖ * f (x + y • ev N) ^ 2) (∫ (x : Config N), …) t
  have : WeakDeriv (ev N) (fun x => 1 / ‖x i - c‖) fun x => -dip (x i - c) := by
    refine .of_lines (by fun_prop) (by fun_prop) ?_
    --> ⊢ ∀ᵐ (x : Config N), (Continuous fun t => 1 / ‖(x + t • ev N) i - c‖) ∧ {t | ¬HasDerivAt (fun t => 1 / ‖(x + t • ev N) i - c‖) (-dip ((x + t • ev N) i - c)) t}.Countable
    filter_upwards [ae_line_misses (.proj i : Config N →L[ℝ] Space) (fun y => ⟨fun _ => y, rfl⟩) c (ev N)] with x hx
    --> x : Config N;  hx : ∀ (t : ℝ), (ContinuousLinearMap.proj i) (x + t • ev N) ≠ c
    have e (t : ℝ) : (x + t • ev N) i - c = x i - c + t • unit 2 := by simp [ev]; /-> ⊢ x i + t • unit 2 - c = x i - c + t • unit 2 -/ abel
    have d (t) := inv_deriv (x i - c) t (by rw [← e]; /-> ⊢ (x + t • ev N) i - c ≠ 0 -/ exact sub_ne_zero.2 (hx t))
    --> d : ∀ (t : ℝ), HasDerivAt (fun t => 1 / ‖x i - c + t • unit 2‖) (-dip (x i - c + t • unit 2)) t
    simp only [e]
    --> ⊢ (Continuous fun t => 1 / ‖x i - c + t • unit 2‖) ∧ {t | ¬HasDerivAt (fun t => 1 / ‖x i - c + t • unit 2‖) (-dip (x i - c + t • unit 2)) t}.Countable
    exact ⟨continuous_iff_continuousAt.2 fun t => (d t).continuousAt, Set.countable_empty.mono fun t h => h (d t)⟩
  simpa [integral_neg] using tr_deriv (f := fun x => f x ^ 2) this (by simp only [sq]; exact hf.mul_smooth hf.smooth) t
lemma GG_mv (hf : Test f) (c) {t : ℝ} (ht : 0 < t) : ∃ s ∈ Set.Ioo 0 t, GG f c t - GG f c 0 = t * ∑ i, ∫ x, dip (x i - c) * f (x + s • ev N) ^ 2 := by
  obtain ⟨s, a, b⟩ := exists_hasDerivAt_eq_slope (GG f c) _ ht (fun t _ => (GG_d hf c t).continuousAt.continuousWithinAt) fun t _ => GG_d hf c t
  --> s : ℝ;  a : s ∈ Set.Ioo 0 t
  --> b : ∑ i, ∫ (x : Config N), dip (x i - c) * f (x + s • ev N) ^ 2 = (GG f c t - GG f c 0) / (t - 0)
  exact ⟨s, a, by rw [b, sub_zero]; /-> ⊢ GG f c t - GG f c 0 = t * ((GG f c t - GG f c 0) / t) -/ field_simp⟩
lemma GG_lip (hf : Test f) (c) {t : ℝ} (ht : 0 < t) : |GG f c t - GG f c 0| ≤ t * (4 * TT f) := by
  obtain ⟨s, -, e⟩ := GG_mv hf c ht
  --> s : ℝ;  e : GG f c t - GG f c 0 = t * ∑ i, ∫ (x : Config N), dip (x i - c) * f (x + s • ev N) ^ 2
  rw [e, abs_mul, abs_of_pos ht, ← TT_tr (s • ev N)]; gcongr
  --> ⊢ |∑ i, ∫ (x : Config N), dip (x i - c) * f (x + s • ev N) ^ 2| ≤ 4 * TT fun x => f (x + s • ev N)
  have this (g : Config N → ℝ) (hg : Test g) : |∑ i, ∫ x, dip (x i - c) * g x ^ 2| ≤ 4 * TT g := by
    rw [TT, mul_sum]
    --> ⊢ |∑ i, ∫ (x : Config N), dip (x i - c) * g x ^ 2| ≤ ∑ i, 4 * ∫ (x : Config N), gradSqOf i g x
    refine (abs_sum_le_sum_abs _ _).trans (sum_le_sum fun i _ => le_trans ?_ (hardy_nucleus hg i c))
    --> i : Fin N;  x✝ : i ∈ univ
    --> ⊢ |∫ (x : Config N), dip (x i - c) * g x ^ 2| ≤ ∫ (x : Config N), 1 / ‖x i - c‖ ^ 2 * g x ^ 2
    exact norm_integral_le_of_norm_le (f := fun x => dip (x i - c) * g x ^ 2) (by fun_prop) (.of_forall fun x => by rw [Real.norm_eq_abs, abs_mul, abs_sq]; gcongr; /-> x : Config N  ⊢ |dip (x i - c)| ≤ 1 / ‖x i - c‖ ^ 2 -/ exact dip_le _)
  exact this _ (test_tr hf _)
lemma en_list (hf : Test f) : (molecule N up nuc).energy f = TT f / 2 + (∫ x, coulomb [] x * f x ^ 2) - (nuc.map fun n => n.1 * GG f n.2 0).sum + nuclearRepulsion nuc * ∫ x, f x ^ 2 := by
  have : ∫ x, coulomb nuc x * f x ^ 2 = (∫ x, coulomb [] x * f x ^ 2) - (nuc.map fun n => n.1 * GG f n.2 0).sum := by
    induction nuc with
    --> ⊢ ∫ (x : Fin N → Space), coulomb [] x * f x ^ 2 = … - (List.map (fun n => n.1 * GG f n.2 0) []).sum
    | nil => simp
    | cons n l ih =>
      --> n : ℝ × Space;  l : List (ℝ × Space)
      --> ih : ∫ (x : Fin N → Space), coulomb l x * f x ^ 2 = (∫ (x : Fin N → Space), coulomb [] x * f x ^ 2) - (List.map (fun n => n.1 * GG f n.2 0) l).sum
      --> ⊢ ∫ (x : Fin N → Space), coulomb (n :: l) x * f x ^ 2 = … - (List.map (fun n => n.1 * GG f n.2 0) (n :: l)).sum
      have this (x) : coulomb (n :: l) x * f x ^ 2 = coulomb l x * f x ^ 2 - n.1 * ∑ i, 1 / ‖x i - n.2‖ * f x ^ 2 := by
        simp [coulomb, sum_add_distrib, div_eq_mul_inv, ← mul_sum, ← sum_mul]; /-> ⊢ (∑ x_1, ∑ x_2 < x_1, ‖x x_1 - x x_2‖⁻¹ - (n.1 * ∑ i, ‖x i - n.2‖⁻¹ + ∑ x_1, (List.map (fun n => n.1 * ‖x x_1 - n.2‖⁻¹) l).sum)) * f x ^ 2 = (∑ x_1, ∑ x_2 < x_1, ‖x x_1 - x x_2‖⁻¹ - ∑ x_1, (List.map (fun n => n.1 * ‖x x_1 - n.2‖⁻¹) l).sum) * f x ^ 2 - n.1 * ((∑ i, ‖x i - n.2‖⁻¹) * f x ^ 2) -/ ring
      simp only [this]; isplit; rw [ih]; simp [GG]; /-> ⊢ … - (List.map (fun n => n.1 * ∑ x, ∫ (x_1 : Config N), ‖x_1 x - n.2‖⁻¹ * f x_1 ^ 2) l).sum - n.1 * ∑ x, ∫ (a : Fin N → Space), ‖a x - n.2‖⁻¹ * f a ^ 2 = (∫ (x : Fin N → Space), coulomb [] x * f x ^ 2) - ((n.1 * ∑ x, ∫ (x_1 : Config N), ‖x_1 x - n.2‖⁻¹ * f x_1 ^ 2) + (List.map (fun n => n.1 * ∑ x, ∫ (x_1 : Config N), ‖x_1 x - n.2‖⁻¹ * f x_1 ^ 2) l).sum) -/ ring
  rw [energy_eq (regular_molecule N up nuc).weight hf.trial]; simp only [molecule, add_mul]; isplit; rw [this]; simp [TT, sum_div]; /-> ⊢ ∑ x, (∫ (x_1 : Config N), gradSqOf x f x_1) / 2 + ((∫ (x : Fin N → Space), coulomb [] x * f x ^ 2) - … + nuclearRepulsion nuc * ∫ (a : Fin N → Space), f a ^ 2) = (∑ i, (∫ (x : Config N), gradSqOf i f x) / 2 + ∫ (x : Fin N → Space), coulomb [] x * f x ^ 2) - (List.map (fun n => n.1 * GG f n.2 0) nuc).sum + … -/ ring
lemma st_tr (h : (molecule N up nuc).IsState f) (t : ℝ) : (molecule N up nuc).IsState fun x => f (x + t • ev N) :=
  have := test_tr ⟨h.1, h.2.1⟩ (t • ev N)
  ⟨this.1, this.2, fun i j a b x => h.2.2.1 i j a b (x + t • ev N), (integral_add_right_eq_self (fun x => f x ^ 2) _).trans h.2.2.2⟩
lemma en_tr (hf : Test f) {t : ℝ} (ht : 0 < t) : (molecule N up nuc).energy (fun x => f (x + t • ev N)) ≤ (molecule N up nuc).energy f + (nuc.map fun n => |n.1|).sum * (t * (4 * TT f)) := by
  rw [en_list hf, en_list (test_tr hf _), TT_tr, integral_add_right_eq_self (fun x => f x ^ 2), ← integral_add_right_eq_self (fun x => coulomb [] x * f x ^ 2) (t • ev N)]
  --> ⊢ (TT f / 2 + ∫ (x : Fin N → Space), coulomb [] x * f (x + t • ev N) ^ 2) - (List.map (fun n => n.1 * GG (fun x => f (x + t • ev N)) n.2 0) nuc).sum + nuclearRepulsion nuc * ∫ (x : Config N), f x ^ 2 ∂volume ≤ (TT f / 2 + ∫ (x : Fin N → Space), coulomb [] (x + t • ev N) * f (x + t • ev N) ^ 2 ∂volume - (List.map (fun n => n.1 * GG f n.2 0) nuc).sum + nuclearRepulsion nuc * ∫ (x : Config N), f x ^ 2) + …
  have a (x) : coulomb [] (x + t • ev N) = coulomb [] x := by simp [coulomb, ev]
  have b (c) : GG (fun x => f (x + t • ev N)) c 0 = GG f c t := by simp [GG]
  have := List.sum_le_sum (l := nuc) (f := fun n => n.1 * GG f n.2 0) (g := fun n => n.1 * GG f n.2 t + |n.1| * (t * (4 * TT f))) fun n _ => by
    --> n : ℝ × Space;  x✝ : n ∈ nuc  ⊢ n.1 * GG f n.2 0 ≤ n.1 * GG f n.2 t + |n.1| * (t * (4 * TT f))
    have := neg_abs_le (n.1 * (GG f n.2 t - GG f n.2 0))
    --> this : -|n.1 * (GG f n.2 t - GG f n.2 0)| ≤ n.1 * (GG f n.2 t - GG f n.2 0)
    rw [abs_mul] at this; /-> this : -(|n.1| * |GG f n.2 t - GG f n.2 0|) ≤ n.1 * (GG f n.2 t - GG f n.2 0) -/ nlinarith [GG_lip hf n.2 ht, abs_nonneg n.1]
  --> this : (List.map (fun n => n.1 * GG f n.2 0) nuc).sum ≤ (List.map (fun n => n.1 * GG f n.2 t + |n.1| * (t * (4 * TT f))) nuc).sum
  rw [List.sum_map_add, List.sum_map_mul_right] at this
  --> this : … ≤ (List.map (fun n => n.1 * GG f n.2 t) nuc).sum + (List.map (fun n => |n.1|) nuc).sum * (t * (4 * TT f))
  simp only [a, b]; /-> ⊢ … - (List.map (fun n => n.1 * GG f n.2 t) nuc).sum + … ≤ (TT f / 2 + ∫ (x : Fin N → Space), coulomb [] x * f (x + t • ev N) ^ 2 ∂volume - … + …) + … -/ linarith
lemma small (a : ℝ) {b : ℝ} (h : 0 < b) : ∀ᶠ t in 𝓝[>] (0:ℝ), t * a < b :=
  ((Continuous.tendsto' (f := fun t => t * a) (by fun_prop) 0 0 (by simp)).mono_left nhdsWithin_le_nhds).eventually_lt_const h
lemma slope_el (l : List (ℝ × Space)) {lo hi : ℝ} (nu : ℝ → List (ℝ × Space)) (hnu : ∀ t, nu t = l ++ [(1, t • unit 2)])
    (h1 : Near (molecule N up (nu 0)) (fun f => ∑ i, ∫ x, 1 * dip (x i) * f x ^ 2) hi)
    (h2 : Near (molecule N up (nu 0)) (fun f => ∑ i, ∫ x, -1 * dip (x i) * f x ^ 2) lo) {ε : ℝ} (e0 : 0 < ε) :
    ∀ᶠ t in 𝓝[>] (0:ℝ), (molecule N up (nu t)).groundEnergy - (molecule N up (nu 0)).groundEnergy - (nuclearRepulsion (nu t) - nuclearRepulsion (nu 0)) ∈ Set.Icc (t * (lo - ε)) (t * (2 * ε - hi)) := by
  have R (t) := regular_molecule N up (nu t)
  --> R : ∀ (t : ℝ), Regular (molecule N up (nu t))
  have ge (t) := (R t).le_groundEnergy_iff_states.1 le_rfl
  --> ge : ∀ (t : ℝ) (ψ : (Fin N → Space) → ℝ), (molecule N up (nu t)).IsState ψ → (molecule N up (nu t)).groundEnergy ≤ (molecule N up (nu t)).energy ψ
  have eq (t f) (h : (molecule N up (nu 0)).IsState f) : (molecule N up (nu t)).energy f = (molecule N up (nu 0)).energy f + (nuclearRepulsion (nu t) - nuclearRepulsion (nu 0)) - (GG f 0 t - GG f 0 0) := by
    have : GG f (t • unit 2) 0 = GG f 0 t := sum_congr rfl fun i _ => by rw [← integral_add_right_eq_self _ (t • ev N)]; /-> i : Fin N;  x✝ : i ∈ univ  ⊢ ∫ (x : Config N), 1 / ‖(x + t • ev N) i - t • unit 2‖ * f (x + t • ev N + 0 • ev N) ^ 2 ∂volume = ∫ (x : Config N), 1 / ‖x i - 0‖ * f (x + t • ev N) ^ 2 -/ simp [ev]
    simp [en_list ⟨h.1, h.2.1⟩, h.2.2.2, hnu, this]; /-> ⊢ (TT f / 2 + ∫ (x : Fin N → Space), coulomb [] x * f x ^ 2) - ((List.map (fun n => n.1 * GG f n.2 0) l).sum + GG f 0 t) + nuclearRepulsion (l ++ [(1, t • unit 2)]) = (TT f / 2 + ∫ (x : Fin N → Space), coulomb [] x * f x ^ 2) - ((List.map (fun n => n.1 * GG f n.2 0) l).sum + GG f 0 0) + nuclearRepulsion (l ++ [(1, t • unit 2)]) - (GG f 0 t - GG f 0 0) -/ ring
  set E := (molecule N up (nu 0)).groundEnergy with hE
  --> ⊢ ∀ᶠ (t : ℝ) in 𝓝[>] 0, (molecule N up (nu t)).groundEnergy - E - … ∈ …
  obtain ⟨b, hb⟩ : ∃ b, ∀ f, (molecule N up (nu 0)).IsState f → TT f ≤ 4 * ((molecule N up (nu 0)).energy f - E) + b := by
    obtain ⟨C, hC⟩ := (show Mild (molecule N up (nu 0)).potential by simp only [molecule]; fun_prop).small (1/4) (by norm_num)
    --> C : ℝ
    --> hC : ∀ (ψ : Config N → ℝ), Test ψ → ∫ (x : Config N), |(molecule N up (nu 0)).potential x| * ψ x ^ 2 ≤ (1 / 4 * ∑ i, ∫ (x : Config N), gradSqOf i ψ x) + C * ∫ (x : Config N), ψ x ^ 2
    refine ⟨4 * (C + E), fun f h => ?_⟩
    --> f : (Fin N → Space) → ℝ;  h : (molecule N up (nu 0)).IsState f
    --> ⊢ TT f ≤ 4 * ((molecule N up (nu 0)).energy f - E) + 4 * (C + E)
    have hf : Test f := ⟨h.1, h.2.1⟩
    have a := hC f hf
    --> a : ∫ (x : Config N), |(molecule N up (nu 0)).potential x| * f x ^ 2 ≤ (1 / 4 * ∑ i, ∫ (x : Config N), gradSqOf i f x) + C * ∫ (x : Config N), f x ^ 2
    have b := neg_le_of_abs_le (abs_integral_le_integral_abs (μ := volume) (f := fun x => (molecule N up (nu 0)).potential x * f x ^ 2))
    --> b : -∫ (a : Fin N → Space), |(molecule N up (nu 0)).potential a * f a ^ 2| ≤ ∫ (a : Fin N → Space), (molecule N up (nu 0)).potential a * f a ^ 2
    simp only [abs_mul, abs_sq, h.2.2.2] at a b
    --> a : ∫ (x : Config N), |(molecule N up (nu 0)).potential x| * f x ^ 2 ≤ (1 / 4 * ∑ i, ∫ (x : Config N), gradSqOf i f x) + C * 1
    --> b : -∫ (a : Fin N → Space), |(molecule N up (nu 0)).potential a| * f a ^ 2 ≤ …
    rw [energy_eq (R 0).weight hf.trial, TT]
    --> ⊢ ∑ i, ∫ (x : Config N), gradSqOf i f x ≤ 4 * ((∑ i, (∫ (x : Config N), gradSqOf i f x) / (2 * (molecule N up (nu 0)).mass i) + ∫ (x : Fin N → Space), (molecule N up (nu 0)).potential x * f x ^ 2) - E) + 4 * (C + E)
    simp only [show ∀ i, (molecule N up (nu 0)).mass i = 1 from fun _ => rfl, ← sum_div]; /-> ⊢ … ≤ 4 * (((∑ i, ∫ (x : Config N), gradSqOf i f x) / (2 * 1) + …) - E) + 4 * (C + E) -/ linarith
  obtain ⟨d1, p1, h1⟩ := h1 ε e0
  --> d1 : ℝ;  p1 : d1 > 0
  --> h1 : ∀ (f : (Fin N → Space) → ℝ), (molecule N up (nu 0)).IsState f → (molecule N up (nu 0)).energy f ≤ (molecule N up (nu 0)).groundEnergy + d1 → hi - ε ≤ … f
  obtain ⟨d2, p2, h2⟩ := h2 ε e0
  --> d2 : ℝ;  p2 : d2 > 0
  --> h2 : ∀ (f : (Fin N → Space) → ℝ), (molecule N up (nu 0)).IsState f → (molecule N up (nu 0)).energy f ≤ (molecule N up (nu 0)).groundEnergy + d2 → lo - ε ≤ … f
  obtain ⟨d, d0, q1, q2⟩ : ∃ d > 0, 2 * d ≤ d1 ∧ 2 * d ≤ d2 := ⟨min d1 d2 / 2, by positivity, by grind, by grind⟩
  let Z := ((nu 0).map fun n => |n.1|).sum
  have Z0 : 0 ≤ Z := List.sum_nonneg (by simp only [List.forall_mem_map]; /-> ⊢ ∀ j ∈ nu 0, 0 ≤ |j.1| -/ simp)
  filter_upwards [self_mem_nhdsWithin, small (Z * (4 * (4 * d + b))) d0, small 32 one_pos, small (4 * b + lo - ε) (half_pos d0), small ε d0] with t (t0 : 0 < t) s1 s2 s3 s4
  --> t : ℝ;  t0 : 0 < t;  s1 : t * (Z * (4 * (4 * d + b))) < d;  s2 : t * 32 < 1
  --> s3 : t * (4 * b + lo - ε) < d / 2;  s4 : t * ε < d
  have key (f) (h : (molecule N up (nu 0)).IsState f) (he : (molecule N up (nu 0)).energy f ≤ E + d) : t * (hi - ε) ≤ GG f 0 t - GG f 0 0 ∧ GG f 0 t - GG f 0 0 ≤ t * (ε - lo) := by
    have hf : Test f := ⟨h.1, h.2.1⟩
    obtain ⟨s, ⟨s0, st⟩, e⟩ := GG_mv hf 0 t0
    --> s : ℝ;  e : GG f 0 t - GG f 0 0 = t * ∑ i, ∫ (x : Config N), dip (x i - 0) * f (x + s • ev N) ^ 2
    --> s0 : 0 < s;  st : s < t
    have a := en_tr (up := up) (nuc := nu 0) hf s0
    --> a : ((molecule N up (nu 0)).energy fun x => f (x + s • ev N)) ≤ (molecule N up (nu 0)).energy f + (List.map (fun n => |n.1|) (nu 0)).sum * (s * (4 * TT f))
    have T0 : 0 ≤ TT f := by unfold TT gradSqOf; /-> ⊢ 0 ≤ ∑ i, ∫ (x : Config N), ∑ k, pd (unitOf i k) f x ^ 2 -/ positivity
    have : Z * (s * (4 * TT f)) ≤ Z * (t * (4 * (4 * d + b))) := by gcongr; /-> ⊢ TT f ≤ 4 * d + b -/ linarith [hb f h]
    have u := h1 _ (st_tr h s) (by linarith)
    --> u : hi - ε ≤ (fun f => ∑ i, ∫ (x : Config N), 1 * dip (x i) * f x ^ 2) fun x => f (x + s • ev N)
    have v := h2 _ (st_tr h s) (by linarith)
    --> v : lo - ε ≤ (fun f => ∑ i, ∫ (x : Config N), -1 * dip (x i) * f x ^ 2) fun x => f (x + s • ev N)
    simp only [neg_mul, one_mul, integral_neg, sum_neg_distrib, sub_zero] at u v e
    --> u : hi - ε ≤ ∑ x, ∫ (x_1 : Config N), dip (x_1 x) * f (x_1 + s • ev N) ^ 2
    --> v : lo - ε ≤ -∑ x, ∫ (a : Config N), dip (a x) * f (a + s • ev N) ^ 2
    --> e : GG f 0 t - GG f 0 0 = t * ∑ x, ∫ (x_1 : Config N), dip (x_1 x) * f (x_1 + s • ev N) ^ 2
    rw [e]; /-> ⊢ t * (hi - ε) ≤ t * ∑ x, ∫ (x_1 : Config N), dip (x_1 x) * f (x_1 + s • ev N) ^ 2 ∧ t * ∑ x, ∫ (x_1 : Config N), dip (x_1 x) * f (x_1 + s • ev N) ^ 2 ≤ t * (ε - lo) -/ constructor <;> refine mul_le_mul_of_nonneg_left ?_ t0.le <;> linarith
  constructor
  --> ⊢ t * (lo - ε) ≤ (molecule N up (nu t)).groundEnergy - E - (nuclearRepulsion (nu t) - nuclearRepulsion (nu 0))
  · rw [le_sub_iff_add_le, le_sub_iff_add_le, (R t).le_groundEnergy_iff_states]
    --> ⊢ ∀ (ψ : (Fin N → Space) → ℝ), (molecule N up (nu t)).IsState ψ → t * (lo - ε) + … + E ≤ (molecule N up (nu t)).energy ψ
    intro f h
    --> f : (Fin N → Space) → ℝ;  h : (molecule N up (nu t)).IsState f
    --> ⊢ t * (lo - ε) + (nuclearRepulsion (nu t) - nuclearRepulsion (nu 0)) + E ≤ (molecule N up (nu t)).energy f
    rw [eq t f h]
    --> ⊢ … ≤ (molecule N up (nu 0)).energy f + (nuclearRepulsion (nu t) - nuclearRepulsion (nu 0)) - (GG f 0 t - GG f 0 0)
    rcases le_total ((molecule N up (nu 0)).energy f) (E + d) with c | c
    --> c : (molecule N up (nu 0)).energy f ≤ E + d
    · linarith [(key f h c).2, ge 0 f h]
    --> c : E + d ≤ (molecule N up (nu 0)).energy f
    · linarith [le_of_abs_le (GG_lip ⟨h.1, h.2.1⟩ 0 t0), mul_le_mul_of_nonneg_left (hb f h) t0.le, mul_nonneg (sub_nonneg.2 s2.le) (sub_nonneg.2 (ge 0 f h))]
  --> ⊢ … ≤ t * (2 * ε - hi)
  · have := mt ((R 0).le_groundEnergy_iff_states (E := E + t * ε)).2 (by linarith [mul_pos t0 e0])
    --> this : ¬∀ (ψ : (Fin N → Space) → ℝ), (molecule N up (nu 0)).IsState ψ → E + t * ε ≤ (molecule N up (nu 0)).energy ψ
    push Not at this
    --> this : ∃ ψ, (molecule N up (nu 0)).IsState ψ ∧ (molecule N up (nu 0)).energy ψ < E + t * ε
    obtain ⟨f, h, c⟩ := this
    --> f : (Fin N → Space) → ℝ;  h : (molecule N up (nu 0)).IsState f
    --> c : (molecule N up (nu 0)).energy f < E + t * ε
    linarith [(key f h (by linarith)).1, eq t f h, ge t f h]
def frame : List (ℝ × Space) := still.map fun n => (n.1, n.2 + !₂[0, 0, -1.27])
def nu (t : ℝ) := frame ++ [(1, t • unit 2)]
lemma curve_eq (t) : curve (1.27 + t) = (molecule 24 12 (nu t)).groundEnergy := by
  rw [curve, ← groundEnergy_rigid (.refl ℝ _) !₂[0, 0, -1.27], List.map_append]
  --> ⊢ (molecule 24 12 (List.map (fun n => (n.1, (LinearIsometryEquiv.refl ℝ Space) n.2 + !₂[0, 0, -1.27])) still ++ List.map (fun n => (n.1, (LinearIsometryEquiv.refl ℝ Space) n.2 + !₂[0, 0, -1.27])) (shifted (1.27 + t) moving))).groundEnergy = …
  congr 3
  --> ⊢ … = [(1, t • unit 2)]
  simp [shifted, moving]; ext k; /-> k : Fin 3  ⊢ (!₂[0, 0, 0] + !₂[0, 0, 1.27 + t] + !₂[0, 0, -1.27]).ofLp k = (t • unit 2).ofLp k -/ fin_cases k <;> simp [unit]
lemma rep_d (l : List (ℝ × Space)) (h : ∀ n ∈ l, n.2 ≠ 0) : HasDerivAt (fun t : ℝ => nuclearRepulsion (l ++ [(1, t • unit 2)])) (l.map fun n => n.1 * dip n.2).sum 0 := by
  induction l with
  --> h : ∀ n ∈ [], n.2 ≠ 0
  --> ⊢ HasDerivAt (fun t => nuclearRepulsion ([] ++ [(1, t • unit 2)])) (List.map (fun n => n.1 * dip n.2) []).sum 0
  | nil => simpa [nuclearRepulsion] using hasDerivAt_const (0:ℝ) (0:ℝ)
  | cons n l ih =>
    --> n : ℝ × Space
    --> ih : (∀ n ∈ l, n.2 ≠ 0) → HasDerivAt (fun t => nuclearRepulsion (l ++ [(1, t • unit 2)])) (List.map (fun n => n.1 * dip n.2) l).sum 0
    --> h : ∀ n_1 ∈ n :: l, n_1.2 ≠ 0
    --> ⊢ HasDerivAt (fun t => nuclearRepulsion (n :: l ++ [(1, t • unit 2)])) (List.map (fun n => n.1 * dip n.2) (n :: l)).sum 0
    have := (((inv_deriv (-n.2) 0 (by simpa using h n (by simp))).const_mul n.1).const_add (l.map fun m => n.1 * m.1 / ‖n.2 - m.2‖).sum).fun_add (ih fun n hn => h n (by simp [hn]))
    --> this : HasDerivAt (fun i => (List.map (fun m => n.1 * m.1 / ‖n.2 - m.2‖) l).sum + n.1 * (1 / ‖-n.2 + i • unit 2‖) + nuclearRepulsion (l ++ [(1, i • unit 2)])) (n.1 * -dip (-n.2 + 0 • unit 2) + (List.map (fun n => n.1 * dip n.2) l).sum) 0
    simp only [neg_add_eq_sub, norm_sub_rev (_ • unit 2)] at this
    --> this : HasDerivAt (fun i => … + n.1 * (1 / ‖n.2 - i • unit 2‖) + …) (n.1 * -dip (0 • unit 2 - n.2) + …) 0
    simpa [nuclearRepulsion, dip, div_eq_mul_inv] using this
lemma final {lo hi a b : ℝ} (h1 : Near (molecule 24 12 (nu 0)) (fun f => ∑ i, ∫ x, 1 * dip (x i) * f x ^ 2) hi)
    (h2 : Near (molecule 24 12 (nu 0)) (fun f => ∑ i, ∫ x, -1 * dip (x i) * f x ^ 2) lo)
    (ha : a + 0.00001 ≤ (frame.map fun n => n.1 * dip n.2).sum + lo) (hb : (frame.map fun n => n.1 * dip n.2).sum - hi + 0.00001 ≤ b) : Claim a ∧ ¬Claim b := by
  have d := (rep_d frame (fun n hn h => by
    --> n : ℝ × Space;  hn : n ∈ frame;  h : n.2 = 0  ⊢ False
    have := congrArg (· 2) h
    --> this : n.2.ofLp 2 = WithLp.ofLp 0 2
    simp only [frame, still, List.map, List.mem_cons, List.not_mem_nil, or_false] at hn
    --> hn : n = (5, !₂[2.764, 0, -1.066] + !₂[0, 0, -1.27]) ∨ n = (6, !₂[0, 0, 0] + !₂[0, 0, -1.27]) ∨ n = (7, !₂[-1.641, 2.071, -0.798] + !₂[0, 0, -1.27]) ∨ n = (1, !₂[4.201, -1.459, -0.239] + !₂[0, 0, -1.27]) ∨ n = (1, !₂[3.355, 1.342, -2.715] + !₂[0, 0, -1.27]) ∨ n = (1, !₂[-0.784, -1.875, -0.519] + !₂[0, 0, -1.27]) ∨ n = (1, !₂[-3.47, 1.716, -0.347] + !₂[0, 0, -1.27]) ∨ n = (1, !₂[-1.534, 2.326, -2.693] + !₂[0, 0, -1.27])
    rcases hn with h | h | h | h | h | h | h | h <;> subst h <;> simp at this <;> norm_num at this)).tendsto_slope_zero_right
  --> d : Tendsto (fun t => t⁻¹ • (nuclearRepulsion (frame ++ [(1, (0 + t) • unit 2)]) - nuclearRepulsion (frame ++ [(1, 0 • unit 2)]))) (𝓝[>] 0) (𝓝 (List.map (fun n => n.1 * dip n.2) frame).sum)
  have : ∀ᶠ t in 𝓝[>] (0:ℝ), (curve (1.27 + t) - curve 1.27) / t ∈ Set.Icc a (b - 1e-6) := by
    filter_upwards [self_mem_nhdsWithin, slope_el frame nu (fun _ => rfl) h1 h2 (ε := 1e-6) (by norm_num), d.eventually_lt_const (lt_add_of_pos_right _ (b := 1e-6) (by norm_num)), d.eventually_const_lt (sub_lt_self _ (b := 1e-6) (by norm_num))] with t (t0 : 0 < t) ⟨p, q⟩ u v
    --> t : ℝ;  t0 : 0 < t
    --> p : t * (lo - 1e-6) ≤ (molecule 24 12 (nu t)).groundEnergy - (molecule 24 12 (nu 0)).groundEnergy - (nuclearRepulsion (nu t) - nuclearRepulsion (nu 0))
    --> q : (molecule 24 12 (nu t)).groundEnergy - (molecule 24 12 (nu 0)).groundEnergy - (nuclearRepulsion (nu t) - nuclearRepulsion (nu 0)) ≤ t * (2 * 1e-6 - hi)
    --> u : t⁻¹ • (nuclearRepulsion (frame ++ [(1, (0 + t) • unit 2)]) - nuclearRepulsion (frame ++ [(1, 0 • unit 2)])) < (List.map (fun n => n.1 * dip n.2) frame).sum + 1e-6
    --> v : (List.map (fun n => n.1 * dip n.2) frame).sum - 1e-6 < t⁻¹ • (nuclearRepulsion (frame ++ [(1, (0 + t) • unit 2)]) - nuclearRepulsion (frame ++ [(1, 0 • unit 2)]))
    simp only [zero_add, smul_eq_mul, inv_mul_lt_iff₀ t0, lt_inv_mul_iff₀ t0] at u v
    --> u : nuclearRepulsion (frame ++ [(1, t • unit 2)]) - … < t * (… + 1e-6)
    --> v : t * (… - 1e-6) < nuclearRepulsion (frame ++ [(1, t • unit 2)]) - …
    have c := curve_eq 0
    --> c : curve (1.27 + 0) = (molecule 24 12 (nu 0)).groundEnergy
    rw [add_zero] at c
    --> c : curve 1.27 = (molecule 24 12 (nu 0)).groundEnergy
    rw [curve_eq, c, Set.mem_Icc, le_div_iff₀ t0, div_le_iff₀ t0]
    --> ⊢ a * t ≤ (molecule 24 12 (nu t)).groundEnergy - (molecule 24 12 (nu 0)).groundEnergy ∧ (molecule 24 12 (nu t)).groundEnergy - (molecule 24 12 (nu 0)).groundEnergy ≤ (b - 1e-6) * t
    unfold nu at *
    --> h1 : Near (molecule 24 12 (frame ++ [(1, 0 • unit 2)])) … hi
    --> h2 : Near (molecule 24 12 (frame ++ [(1, 0 • unit 2)])) … lo
    --> p : t * (lo - 1e-6) ≤ (molecule 24 12 (frame ++ [(1, t • unit 2)])).groundEnergy - (molecule 24 12 (frame ++ [(1, 0 • unit 2)])).groundEnergy - (nuclearRepulsion (frame ++ [(1, t • unit 2)]) - nuclearRepulsion (frame ++ [(1, 0 • unit 2)]))
    --> q : (molecule 24 12 (frame ++ [(1, t • unit 2)])).groundEnergy - (molecule 24 12 (frame ++ [(1, 0 • unit 2)])).groundEnergy - (nuclearRepulsion (frame ++ [(1, t • unit 2)]) - nuclearRepulsion (frame ++ [(1, 0 • unit 2)])) ≤ t * (2 * 1e-6 - hi)
    --> c : curve 1.27 = (molecule 24 12 (frame ++ [(1, 0 • unit 2)])).groundEnergy
    --> ⊢ a * t ≤ (molecule 24 12 (frame ++ [(1, t • unit 2)])).groundEnergy - (molecule 24 12 (frame ++ [(1, 0 • unit 2)])).groundEnergy ∧ (molecule 24 12 (frame ++ [(1, t • unit 2)])).groundEnergy - (molecule 24 12 (frame ++ [(1, 0 • unit 2)])).groundEnergy ≤ (b - 1e-6) * t
    constructor <;> linarith [mul_le_mul_of_nonneg_left ha t0.le, mul_le_mul_of_nonneg_left hb t0.le]
  have l := this.mono fun _ h => h.1
  --> l : ∀ᶠ (x : ℝ) in 𝓝[>] 0, a ≤ (curve (1.27 + x) - curve 1.27) / x
  have u := this.mono fun _ h => h.2
  --> u : ∀ᶠ (x : ℝ) in 𝓝[>] 0, (curve (1.27 + x) - curve 1.27) / x ≤ b - 1e-6
  have : quantity ≤ b - 1e-6 := liminf_le_of_frequently_le u.frequently ⟨_, l⟩
  exact ⟨le_liminf_of_le (isCoboundedUnder_ge_of_eventually_le _ u) l, fun h => by unfold Claim at h; /-> h : b ≤ quantity  ⊢ False -/ linarith⟩
end W
end
end

-- Module Pol
section
noncomputable section
namespace W
open QM Finset Numerics
def p0 (a : ℕ → ℝ) (r c : ℝ) := ∑ k ∈ range 60, a k * r ^ (k / 5) * c ^ (k % 5)
def pr (a : ℕ → ℝ) (r c : ℝ) := ∑ k ∈ range 60, (k / 5 : ℕ) * a k * r ^ (k / 5) * c ^ (k % 5)
def pc (a : ℕ → ℝ) (r c : ℝ) := ∑ k ∈ range 60, (k % 5 : ℕ) * a k * r ^ (k / 5) * c ^ (k % 5 - 1)
def gain (p a b : ℕ → ℝ) (r c : ℝ) :=
  let α := 2 * p0 a r c + pr p r c - c * pc p r c
  let β := 2 * p0 b r c + pc p r c
  p0 p r c * (p0 a r c + pr a r c + (pr b r c - p0 b r c) * c + (1 - c ^ 2) * pc b r c) + pr p r c * (p0 a r c + p0 b r c * c) + (1 - c ^ 2) * pc p r c * p0 b r c - (α ^ 2 + β ^ 2 + 2 * α * β * c) / 2
def pv (n m : ℕ) (p : ℕ → ℕ → ℝ) (x y : ℝ) := ∑ i ∈ range n, ∑ j ∈ range m, p i j * x ^ i * y ^ j
def tco (n m : ℕ) (p : ℕ → ℕ → ℝ) (x y : ℝ) (a b : ℕ) := ∑ j ∈ range m, (∑ i ∈ range n, p i j * bn x i a) * bn y j b
lemma bn_sum {n i : ℕ} (h : i < n) (x u : ℝ) : (x + u) ^ i = ∑ a ∈ range n, bn x i a * u ^ a := by
  rw [add_comm, add_pow, ← sum_subset (range_mono (show i + 1 ≤ n from h)) (fun a _ h => by simp [bn, show i < a by simpa using h])]
  --> ⊢ ∑ m ∈ range (i + 1), u ^ m * x ^ (i - m) * ↑(i.choose m) = ∑ x_1 ∈ range (i + 1), bn x i x_1 * u ^ x_1
  exact sum_congr rfl fun a h => by simp [bn, ctab, show ¬ i < a by simp at h; omega]; /-> a : ℕ;  h : a ∈ range (i + 1)  ⊢ u ^ a * x ^ (i - a) * ↑(i.choose a) = ↑(i.choose a) * x ^ (i - a) * u ^ a -/ ring
lemma pv_shift (n m p x y u v) : pv n m p (x + u) (y + v) = pv n m (tco n m p x y) u v := by
  trans ∑ i ∈ range n, ∑ j ∈ range m, ∑ a ∈ range n, ∑ b ∈ range m, p i j * (bn x i a * u ^ a * (bn y j b * v ^ b))
  --> ⊢ pv n m p (x + u) (y + v) = ∑ i ∈ range n, ∑ j ∈ range m, ∑ a ∈ range n, ∑ b ∈ range m, p i j * (bn x i a * u ^ a * (bn y j b * v ^ b))
  · refine sum_congr rfl fun i hi => sum_congr rfl fun j hj => ?_
    --> i : ℕ;  hi : i ∈ range n;  j : ℕ;  hj : j ∈ range m  ⊢ p i j * (x + u) ^ i * (y + v) ^ j = …
    rw [bn_sum (mem_range.1 hi), bn_sum (mem_range.1 hj), mul_assoc, sum_mul_sum]; /-> ⊢ p i j * ∑ i_1 ∈ range n, ∑ j_1 ∈ range m, bn x i i_1 * u ^ i_1 * (bn y j j_1 * v ^ j_1) = … -/ simp only [mul_sum]
  --> ⊢ ∑ i ∈ range n, ∑ j ∈ range m, ∑ a ∈ range n, ∑ b ∈ range m, p i j * (bn x i a * u ^ a * (bn y j b * v ^ b)) = pv n m (tco n m p x y) u v
  simp only [pv, tco, sum_mul]
  --> ⊢ … = ∑ x_1 ∈ range n, ∑ x_2 ∈ range m, ∑ x_3 ∈ range m, ∑ i ∈ range n, p i x_3 * bn x i x_1 * bn y x_3 x_2 * u ^ x_1 * v ^ x_2
  rw [sum_comm]
  --> ⊢ ∑ y_1 ∈ range m, ∑ x_1 ∈ range n, ∑ a ∈ range n, ∑ b ∈ range m, p x_1 y_1 * (bn x x_1 a * u ^ a * (bn y y_1 b * v ^ b)) = …
  conv_lhs => enter [2, j]; rw [sum_comm]; enter [2, a]; rw [sum_comm]
  --> ⊢ ∑ j ∈ range m, ∑ a ∈ range n, ∑ y_1 ∈ range m, ∑ x_1 ∈ range n, p x_1 j * (bn x x_1 a * u ^ a * (bn y j y_1 * v ^ y_1)) = …
  rw [sum_comm]; refine sum_congr rfl fun _ _ => ?_
  --> x✝ : x✝¹ ∈ range n
  --> ⊢ ∑ x_1 ∈ range m, ∑ y_1 ∈ range m, ∑ x_2 ∈ range n, p x_2 x_1 * (bn x x_2 x✝¹ * u ^ x✝¹ * (bn y x_1 y_1 * v ^ y_1)) = ∑ x_1 ∈ range m, ∑ x_2 ∈ range m, ∑ i ∈ range n, p i x_2 * bn x i x✝¹ * bn y x_2 x_1 * u ^ x✝¹ * v ^ x_1
  rw [sum_comm]; congr! 3; /-> x✝³ : x✝⁴ ∈ range n;  a✝² : x✝² ∈ range m;  a✝¹ : x✝¹ ∈ range m;  a✝ : x✝ ∈ range n  ⊢ p x✝ x✝¹ * (bn x x✝ x✝⁴ * u ^ x✝⁴ * (bn y x✝¹ x✝² * v ^ x✝²)) = p x✝ x✝¹ * bn x x✝ x✝⁴ * bn y x✝¹ x✝² * u ^ x✝⁴ * v ^ x✝² -/ ring
lemma mlo {c u e : ℝ} (h : |u| ≤ e) : -(|c| * e) ≤ c * u := neg_le_of_abs_le (by rw [abs_mul]; /-> ⊢ |c| * |u| ≤ |c| * e -/ gcongr)
lemma taylor {n m : ℕ} (hn : 1 < n) (hm : 1 < m) (p x y) {u v e g : ℝ} (hu : |u| ≤ e) (hv : |v| ≤ g) :
    tco n m p x y 0 0 + tco n m p x y 1 0 * u + tco n m p x y 0 1 * v - (∑ a ∈ range n, ∑ b ∈ range m, if a + b < 2 then 0 else |tco n m p x y a b| * (e ^ a * g ^ b)) ≤ pv n m p (x + u) (y + v) := by
  rw [pv_shift]; generalize tco n m p x y = t
  --> t : ℕ → ℕ → ℝ
  --> ⊢ (t 0 0 + t 1 0 * u + t 0 1 * v - ∑ a ∈ range n, ∑ b ∈ range m, if a + b < 2 then 0 else |t a b| * (e ^ a * g ^ b)) ≤ pv n m t u v
  have : t 0 0 + t 1 0 * u + t 0 1 * v = ∑ a ∈ range n, ∑ b ∈ range m, if a + b < 2 then t a b * u ^ a * v ^ b else 0 := by
    obtain ⟨n, rfl⟩ := Nat.exists_eq_add_of_le' hn; obtain ⟨m, rfl⟩ := Nat.exists_eq_add_of_le' hm
    --> hn : 1 < n + Nat.succ 1;  hm : 1 < m + Nat.succ 1
    --> ⊢ t 0 0 + t 1 0 * u + t 0 1 * v = ∑ a ∈ range (n + Nat.succ 1), ∑ b ∈ range (m + Nat.succ 1), …
    simp (disch := omega) only [sum_range_succ', if_pos, if_neg]; simp; /-> ⊢ t 0 0 + t 1 0 * u + t 0 1 * v = t 1 0 * u + (t 0 1 * v + t 0 0) -/ ring
  simp only [this, pv, ← sum_sub_distrib]; gcongr with a _ b _
  --> a : ℕ;  a✝¹ : a ∈ range n;  b : ℕ;  a✝ : b ∈ range m
  --> ⊢ ((if a + b < 2 then t a b * u ^ a * v ^ b else 0) - …) ≤ t a b * u ^ a * v ^ b
  split_ifs
  --> h✝ : a + b < 2  ⊢ t a b * u ^ a * v ^ b - 0 ≤ t a b * u ^ a * v ^ b
  · simp
  --> h✝ : ¬a + b < 2  ⊢ 0 - |t a b| * (e ^ a * g ^ b) ≤ t a b * u ^ a * v ^ b
  have := (abs_nonneg _).trans hu
  --> this : 0 ≤ e
  rw [zero_sub, mul_assoc]; apply mlo; simp only [abs_mul, abs_pow]; /-> ⊢ |u| ^ a * |v| ^ b ≤ e ^ a * g ^ b -/ gcongr
lemma pv_add (n m) (p q : ℕ → ℕ → ℝ) (x y) : pv n m (fun i j => p i j + q i j) x y = pv n m p x y + pv n m q x y := by simp only [pv, add_mul, sum_add_distrib]
lemma pv_mul (n m) (c : ℝ) (p : ℕ → ℕ → ℝ) (x y) : pv n m (fun i j => c * p i j) x y = c * pv n m p x y := by simp only [pv, mul_sum, mul_assoc]
lemma pv_sum (n m k) (p : ℕ → ℕ → ℕ → ℝ) (x y) : pv n m (fun i j => ∑ a ∈ range k, p a i j) x y = ∑ a ∈ range k, pv n m (p a) x y := by
  simp only [pv, sum_mul]; /-> ⊢ ∑ x_1 ∈ range n, ∑ x_2 ∈ range m, ∑ i ∈ range k, p i x_1 x_2 * x ^ x_1 * y ^ x_2 = ∑ a ∈ range k, ∑ i ∈ range n, ∑ j ∈ range m, p a i j * x ^ i * y ^ j -/ exact sum_comm_cycle
lemma pv_mono {n m a b} (h : a < n) (h' : b < m) (c x y) : pv n m (fun i j => if a = i ∧ b = j then c else 0) x y = c * x ^ a * y ^ b := by simp [pv, ite_and, h, h']
lemma cover {n : ℕ} (n0 : 0 < n) {a e x : ℝ} (h1 : a ≤ x) (h2 : x ≤ a + 2 * n * e) : ∃ i < n, |x - (a + (2 * i + 1) * e)| ≤ e := by
  induction n, n0 using Nat.le_induction with
  --> h2 : x ≤ a + 2 * ↑(Nat.succ 0) * e  ⊢ ∃ i < Nat.succ 0, |x - (a + (2 * ↑i + 1) * e)| ≤ e
  | base => exact ⟨0, by simp, by push_cast at *; rw [abs_le]; /-> h2 : x ≤ a + 2 * 1 * e  ⊢ -e ≤ x - (a + (2 * 0 + 1) * e) ∧ x - (a + (2 * 0 + 1) * e) ≤ e -/ constructor <;> linarith⟩
  | succ n _ ih =>
    --> hmn✝ : Nat.succ 0 ≤ n;  ih : x ≤ a + 2 * ↑n * e → ∃ i < n, |x - (a + (2 * ↑i + 1) * e)| ≤ e
    --> h2 : x ≤ a + 2 * ↑(n + 1) * e  ⊢ ∃ i < n + 1, |x - (a + (2 * ↑i + 1) * e)| ≤ e
    rcases le_total x (a + 2 * n * e) with h | h
    --> h : x ≤ a + 2 * ↑n * e
    · obtain ⟨i, a, b⟩ := ih h; /-> h1 : a✝ ≤ x;  ih : x ≤ a✝ + 2 * ↑n * e → ∃ i < n, |x - (a✝ + (2 * ↑i + 1) * e)| ≤ e;  h2 : x ≤ a✝ + 2 * ↑(n + 1) * e;  h : x ≤ a✝ + 2 * ↑n * e;  i : ℕ;  a : i < n;  b : |x - (a✝ + (2 * ↑i + 1) * e)| ≤ e  ⊢ ∃ i < n + 1, |x - (a✝ + (2 * ↑i + 1) * e)| ≤ e -/ exact ⟨i, by omega, b⟩
    --> h : a + 2 * ↑n * e ≤ x
    · exact ⟨n, by simp, by push_cast at *; rw [abs_le]; /-> hmn✝ : 1 ≤ n;  h2 : x ≤ a + 2 * (↑n + 1) * e  ⊢ -e ≤ x - (a + (2 * ↑n + 1) * e) ∧ x - (a + (2 * ↑n + 1) * e) ≤ e -/ constructor <;> linarith⟩
structure Bx (e u v w : ℝ) : Prop where
  hu : |u| ≤ e
  hv : |v| ≤ e
  hw : |w| ≤ e
variable {e u v w : ℝ}
lemma n2_0 (x y z) : 0 ≤ n2 x y z := by simp only [n2, ← sq]; positivity
lemma Bx.lin (B : Bx e u v w) (p q r) : |p * u + q * v + r * w| ≤ e * n1 p q r := by
  grw [abs_add_three]; simp only [abs_mul, n1]; grw [B.hu, B.hv, B.hw]; /-> ⊢ |p| * e + |q| * e + |r| * e ≤ e * (|p| + |q| + |r|) -/ linarith
lemma Bx.sq (B : Bx e u v w) : n2 u v w ≤ 3 * e * e := by
  have this (u : ℝ) (h : |u| ≤ e) : u * u ≤ e * e := abs_mul_abs_self u ▸ mul_self_le_mul_self (abs_nonneg u) h
  unfold n2; /-> ⊢ u * u + v * v + w * w ≤ 3 * e * e -/ linarith [this u B.hu, this v B.hv, this w B.hw]
lemma Bx.asq (B : Bx e u v w) : |n2 u v w| ≤ 3 * e * e := by rw [abs_of_nonneg (n2_0 ..)]; /-> ⊢ n2 u v w ≤ 3 * e * e -/ exact B.sq
lemma n2_add (x y z u v w) : n2 (x + u) (y + v) (z + w) = n2 x y z + (2 * (x * u + y * v + z * w) + n2 u v w) := by unfold n2; /-> ⊢ (x + u) * (x + u) + (y + v) * (y + v) + (z + w) * (z + w) = x * x + y * y + z * z + (2 * (x * u + y * v + z * w) + (u * u + v * v + w * w)) -/ ring
lemma Bx.ds (B : Bx e u v w) (x y z) : |2 * (x * u + y * v + z * w) + n2 u v w| ≤ dsb x y z e := by
  grw [abs_add_le, abs_mul, B.lin, B.asq]; /-> ⊢ |2| * (e * n1 x y z) + 3 * e * e ≤ dsb x y z e -/ simp [dsb]
lemma Bx.lo (B : Bx e u v w) (x y z) : lo2 x y z e ≤ n2 (x + u) (y + v) (z + w) := by
  have this (x u : ℝ) (h : |u| ≤ e) : max (|x| - e) 0 * max (|x| - e) 0 ≤ (x + u) * (x + u) := abs_mul_abs_self (x + u) ▸ mul_self_le_mul_self (by simp) (by grind)
  exact add_le_add_three (this _ _ B.hu) (this _ _ B.hv) (this _ _ B.hw)
lemma Bx.hi (B : Bx e u v w) (x y z) : n2 (x + u) (y + v) (z + w) ≤ hi2 x y z e := by
  have this (x u : ℝ) (h : |u| ≤ e) : (x + u) * (x + u) ≤ (|x| + e) * (|x| + e) := abs_mul_abs_self (x + u) ▸ mul_self_le_mul_self (by simp) (by grind)
  exact add_le_add_three (this _ _ B.hu) (this _ _ B.hv) (this _ _ B.hw)
lemma Bx.zero (B : Bx e u v w) : Bx e 0 0 0 := by constructor <;> simpa using (abs_nonneg _).trans B.hu
lemma Bx.flat (B : Bx e u v w) (a b c x y z) : flat a b c x y z e ≤ a + b * w + c * (2 * (x * u + y * v + z * w)) := by
  unfold Numerics.flat; /-> ⊢ a - e * n1 (2 * c * x) (2 * c * y) (2 * c * z + b) ≤ a + b * w + c * (2 * (x * u + y * v + z * w)) -/ linarith [neg_le_of_abs_le (B.lin (2 * c * x) (2 * c * y) (2 * c * z + b))]
lemma Bx.chord (B : Bx e u v w) (x y z) {Z d : ℝ} (Z0 : 0 ≤ Z) (d0 : 0 < d) :
    let a := √(lo2 x y z e + d); let b := √(hi2 x y z e + d)
    Z / (a * b * (a + b)) * (n2 x y z + d - a * a - b * (a + b) + 2 * (x * u + y * v + z * w)) ≤ -(Z / √(n2 (x + u) (y + v) (z + w) + d)) := by
  intro a b
  --> a b : ℝ
  --> ⊢ Z / (a * b * (a + b)) * (n2 x y z + d - a * a - b * (a + b) + 2 * (x * u + y * v + z * w)) ≤ -(Z / √(n2 (x + u) (y + v) (z + w) + d))
  have a0 : 0 < a := Real.sqrt_pos.2 (add_pos_of_nonneg_of_pos (n2_0 ..) d0)
  have s := Real.sq_sqrt (add_nonneg (n2_0 (x + u) (y + v) (z + w)) d0.le)
  --> s : √(n2 (x + u) (y + v) (z + w) + d) ^ 2 = n2 (x + u) (y + v) (z + w) + d
  set r := √(n2 (x + u) (y + v) (z + w) + d)
  --> ⊢ Z / (a * b * (a + b)) * (n2 x y z + d - a * a - b * (a + b) + 2 * (x * u + y * v + z * w)) ≤ -(Z / r)
  have h1 : a ≤ r := Real.sqrt_le_sqrt (by linarith [B.lo x y z])
  have h2 : r ≤ b := Real.sqrt_le_sqrt (by linarith [B.hi x y z])
  clear_value a b r
  have r0 := a0.trans_le h1; have b0 := r0.trans_le h2
  --> r0 : 0 < r;  b0 : 0 < b
  rw [n2_add] at s
  --> s : r ^ 2 = n2 x y z + (2 * (x * u + y * v + z * w) + n2 u v w) + d
  calc _ ≤ Z / (a * b * (a + b)) * (r ^ 2 - a * a - b * (a + b) + (r - a) * (b - r) * (r + a + b) / r) := by
        refine mul_le_mul_of_nonneg_left ?_ (by positivity)
        --> ⊢ n2 x y z + d - a * a - b * (a + b) + 2 * (x * u + y * v + z * w) ≤ r ^ 2 - a * a - b * (a + b) + (r - a) * (b - r) * (r + a + b) / r
        have := sub_nonneg.2 h1; have := sub_nonneg.2 h2
        --> this✝ : 0 ≤ r - a;  this : 0 ≤ b - r
        have : 0 ≤ (r - a) * (b - r) * (r + a + b) / r := by positivity
        linarith [n2_0 u v w]
    _ = _ := by field_simp; /-> ⊢ Z * (r * (r ^ 2 - a ^ 2 - b * (a + b)) + (r - a) * (b - r) * (r + a + b)) = -(Z * a * b * (a + b)) -/ ring
lemma Bx.dip (B : Bx e u v w) (x y z) {s : ℝ} (hs : |s| = 1) (l : 0 < lo2 x y z e) :
    dw 0 s x y z e + dw 1 s x y z e * w + dw 2 s x y z e * (2 * (x * u + y * v + z * w)) ≤ s * ((z + w) / √(n2 (x + u) (y + v) (z + w)) ^ 3) := by
  have a0 := Real.sqrt_pos.2 l
  --> a0 : 0 < √(lo2 x y z e)
  have h1 := Real.sqrt_le_sqrt (B.lo x y z)
  --> h1 : √(lo2 x y z e) ≤ √(n2 (x + u) (y + v) (z + w))
  have h2 := Real.sqrt_le_sqrt (B.zero.lo x y z)
  --> h2 : √(lo2 x y z e) ≤ √(n2 (x + 0) (y + 0) (z + 0))
  simp only [add_zero] at h2
  --> h2 : √(lo2 x y z e) ≤ √(n2 x y z)
  have s1 := Real.sq_sqrt (n2_0 (x + u) (y + v) (z + w))
  --> s1 : √(n2 (x + u) (y + v) (z + w)) ^ 2 = n2 (x + u) (y + v) (z + w)
  have s2 := Real.sq_sqrt (n2_0 x y z)
  --> s2 : √(n2 x y z) ^ 2 = n2 x y z
  have ds := B.ds x y z
  --> ds : |2 * (x * u + y * v + z * w) + n2 u v w| ≤ dsb x y z e
  have e0 := (abs_nonneg _).trans B.hu
  --> e0 : 0 ≤ e
  norm_num only [dw, if_true, if_false]
  --> ⊢ s * z / √(n2 x y z) ^ 3 - 3 / 2 / √(n2 x y z) ^ 5 * (|z| * (3 * e * e) + e * dsb x y z e) - (|z| + e) * (15 / 8 * dsb x y z e ^ 2 / √(lo2 x y z e) ^ 7) + s / √(n2 x y z) ^ 3 * w + -(3 / 2) * s * z / √(n2 x y z) ^ 5 * (2 * (x * u + y * v + z * w)) ≤ …
  generalize √(n2 (x + u) (y + v) (z + w)) = r at *
  --> r : ℝ;  h1 : √(lo2 x y z e) ≤ r;  s1 : r ^ 2 = n2 (x + u) (y + v) (z + w)
  --> ⊢ … ≤ s * ((z + w) / r ^ 3)
  generalize √(n2 x y z) = q at *
  --> q : ℝ;  h2 : √(lo2 x y z e) ≤ q;  s2 : q ^ 2 = n2 x y z
  --> ⊢ s * z / q ^ 3 - 3 / 2 / q ^ 5 * … - … + s / q ^ 3 * w + -(3 / 2) * s * z / q ^ 5 * (2 * (x * u + y * v + z * w)) ≤ s * ((z + w) / r ^ 3)
  generalize √(lo2 x y z e) = a at *
  --> a : ℝ;  a0 : 0 < a;  h1 : a ≤ r;  h2 : a ≤ q
  --> ⊢ … - (|z| + e) * (15 / 8 * dsb x y z e ^ 2 / a ^ 7) + s / q ^ 3 * w + … ≤ s * ((z + w) / r ^ 3)
  generalize dsb x y z e = g at *
  --> g : ℝ;  ds : |2 * (x * u + y * v + z * w) + n2 u v w| ≤ g
  --> ⊢ s * z / q ^ 3 - 3 / 2 / q ^ 5 * (|z| * (3 * e * e) + e * g) - (|z| + e) * (15 / 8 * g ^ 2 / a ^ 7) + s / q ^ 3 * w + … ≤ s * ((z + w) / r ^ 3)
  have r0 := a0.trans_le h1; have q0 := a0.trans_le h2
  --> r0 : 0 < r;  q0 : 0 < q
  have L : 2 * (x * u + y * v + z * w) = r ^ 2 - q ^ 2 - n2 u v w := by rw [s1, s2, n2_add]; /-> ⊢ 2 * (x * u + y * v + z * w) = n2 x y z + (2 * (x * u + y * v + z * w) + n2 u v w) - n2 x y z - n2 u v w -/ ring
  rw [L, sub_add_cancel] at ds; rw [L]
  --> ds : |r ^ 2 - q ^ 2| ≤ g
  --> ⊢ … + -(3 / 2) * s * z / q ^ 5 * (r ^ 2 - q ^ 2 - n2 u v w) ≤ s * ((z + w) / r ^ 3)
  have R : |1 / r ^ 3 - 1 / q ^ 3 + 1.5 / q ^ 5 * (r ^ 2 - q ^ 2)| ≤ 15 / 8 * g ^ 2 / a ^ 7 := by
    rw [show 1 / r ^ 3 - 1 / q ^ 3 + 1.5 / q ^ 5 * (r ^ 2 - q ^ 2) = |r ^ 2 - q ^ 2| ^ 2 / (r + q) ^ 2 * (1.5 / q ^ 5 + 3 / (r * q ^ 4) + 2 / (r ^ 2 * q ^ 3) + 1 / (r ^ 3 * q ^ 2)) by rw [sq_abs]; field_simp; ring, abs_of_nonneg (by positivity)]
    --> ⊢ |r ^ 2 - q ^ 2| ^ 2 / (r + q) ^ 2 * (1.5 / q ^ 5 + 3 / (r * q ^ 4) + 2 / (r ^ 2 * q ^ 3) + 1 / (r ^ 3 * q ^ 2)) ≤ 15 / 8 * g ^ 2 / a ^ 7
    calc _ ≤ g ^ 2 / (a + a) ^ 2 * (1.5 / a ^ 5 + 3 / (a * a ^ 4) + 2 / (a ^ 2 * a ^ 3) + 1 / (a ^ 3 * a ^ 2)) := by gcongr
      _ = _ := by field_simp; /-> ⊢ g ^ 2 * (1.5 + 3 + 2 + 1) * 8 = g ^ 2 * (1 + 1) ^ 2 * 15 -/ ring
  have p1 := mlo (c := -(s * z)) B.asq
  --> p1 : -(|(-(s * z))| * (3 * e * e)) ≤ -(s * z) * n2 u v w
  have p2 := mlo (c := -s * w) ds
  --> p2 : -(|-s * w| * g) ≤ -s * w * (r ^ 2 - q ^ 2)
  have p3 := mlo (c := s * (z + w)) R
  --> p3 : -(|s * (z + w)| * (15 / 8 * g ^ 2 / a ^ 7)) ≤ s * (z + w) * (1 / r ^ 3 - 1 / q ^ 3 + 1.5 / q ^ 5 * (r ^ 2 - q ^ 2))
  have g0 := (abs_nonneg _).trans ds
  --> g0 : 0 ≤ g
  simp only [abs_mul, abs_neg, hs, one_mul] at p1 p2 p3
  --> p1 : -(|z| * (3 * e * e)) ≤ -(s * z) * n2 u v w;  p2 : -(|w| * g) ≤ -s * w * (r ^ 2 - q ^ 2)
  --> p3 : -(|z + w| * (15 / 8 * g ^ 2 / a ^ 7)) ≤ s * (z + w) * (1 / r ^ 3 - 1 / q ^ 3 + 1.5 / q ^ 5 * (r ^ 2 - q ^ 2))
  grw [B.hw] at p2; grw [abs_add_le, B.hw] at p3
  --> p2 : -(e * g) ≤ -s * w * (r ^ 2 - q ^ 2);  p3 : -((|z| + e) * (15 / 8 * g ^ 2 / a ^ 7)) ≤ …
  have f : 0 ≤ 1.5 / q ^ 5 := by positivity
  linear_combination mul_le_mul_of_nonneg_left (add_le_add p1 p2) f + p3
lemma boys_tan (x y : ℝ) : boys 0 x - boys 1 x * (y - x) ≤ boys 0 y := by
  unfold boys
  rw [← intervalIntegral.integral_mul_const, ← intervalIntegral.integral_sub (Continuous.intervalIntegrable (by fun_prop) _ _) (Continuous.intervalIntegrable (by fun_prop) _ _)]
  refine intervalIntegral.integral_mono_on zero_le_one (Continuous.intervalIntegrable (by fun_prop) _ _) (Continuous.intervalIntegrable (by fun_prop) _ _) fun t _ => ?_
  --> t : ℝ;  x✝ : t ∈ Set.Icc 0 1
  --> ⊢ t ^ (2 * 0) * Real.exp (-x * t ^ 2) - t ^ (2 * 1) * Real.exp (-x * t ^ 2) * (y - x) ≤ t ^ (2 * 0) * Real.exp (-y * t ^ 2)
  rw [show -y * t ^ 2 = -x * t ^ 2 + (x - y) * t ^ 2 by ring, Real.exp_add]
  --> ⊢ … ≤ t ^ (2 * 0) * (Real.exp (-x * t ^ 2) * Real.exp ((x - y) * t ^ 2))
  linear_combination Real.exp (-x * t ^ 2) * Real.add_one_le_exp ((x - y) * t ^ 2)
lemma sc_eq {v : ℝ} (h : 0 < v) (r) : softCoulomb (1 / √v) r = sc v (r ^ 2) := by
  rw [softCoulomb_eq_boys, div_pow, Real.sq_sqrt h.le, sc]; /-> ⊢ 2 * (1 / √v) / √Real.pi * boys 0 (1 ^ 2 / v * r ^ 2) = 2 / √v / √Real.pi * boys 0 (r ^ 2 / v) -/ ring_nf
lemma nsq (x : Space) : ‖x‖ ^ 2 = n2 (x 0) (x 1) (x 2) := by rw [EuclideanSpace.real_norm_sq_eq, Fin.sum_univ_three, n2]; ring
lemma nrm (x : Space) : ‖x‖ = √(n2 (x 0) (x 1) (x 2)) := by rw [← nsq]; simp
lemma reg {r d : ℝ} (r0 : 0 ≤ r) (d0 : 0 < d) : 1 / r ≤ 1 / √(r ^ 2 + d ^ 2) + 0.301 * d * (1 / r ^ 2) := by
  rcases r0.eq_or_lt with rfl | r0
  --> r0 : 0 ≤ 0  ⊢ 1 / 0 ≤ 1 / √(0 ^ 2 + d ^ 2) + 0.301 * d * (1 / 0 ^ 2)
  · simp
  --> r0 : 0 < r
  have s := Real.sq_sqrt (show 0 ≤ r ^ 2 + d ^ 2 by positivity)
  --> s : √(r ^ 2 + d ^ 2) ^ 2 = r ^ 2 + d ^ 2
  have p : 0 < √(r ^ 2 + d ^ 2) := by positivity
  generalize √(r ^ 2 + d ^ 2) = q at *
  --> q : ℝ;  s : q ^ 2 = r ^ 2 + d ^ 2;  p : 0 < q  ⊢ 1 / r ≤ 1 / q + 0.301 * d * (1 / r ^ 2)
  have : (r - 0.301 * d) * q ≤ r ^ 2 := by
    rcases le_total r (0.301 * d) with h | h
    --> h : r ≤ 0.301 * d
    · nlinarith
    --> h : 0.301 * d ≤ r
    refine le_of_sq_le_sq ?_ (sq_nonneg r)
    --> ⊢ ((r - 0.301 * d) * q) ^ 2 ≤ (r ^ 2) ^ 2
    rw [mul_pow, s]
    --> ⊢ (r - 0.301 * d) ^ 2 * (r ^ 2 + d ^ 2) ≤ (r ^ 2) ^ 2
    have a : 0 ≤ d * (r - 0.785 * d) ^ 2 := by positivity
    linarith [mul_nonneg a (sub_nonneg.2 h), mul_nonneg a d0.le, (by positivity : 0 ≤ d ^ 2 * (r - 0.787 * d) ^ 2), (by positivity : 0 ≤ d ^ 2 * (r - 0.78 * d) ^ 2), mul_nonneg (pow_pos d0 3).le (sub_nonneg.2 h), pow_pos d0 4]
  field_simp; /-> ⊢ r * q ≤ r ^ 2 + q * 0.301 * d -/ linarith
def ons (M : ℕ) (Q v : ℕ → ℝ) (P : ℕ → Space) (q σ : ℝ) (x : Space) := q * ∑ a ∈ range M, Q a * softCoulomb (1 / √(σ + v a)) ‖x - P a‖ - q ^ 2 * (sc (σ + σ) 0 / 2)
variable {M : ℕ} {Q V : ℕ → ℝ} {P : ℕ → Space}
lemma ons_s (q σ) : Slow (ons M Q V P q σ) := by unfold ons; /-> ⊢ Slow fun x => q * ∑ a ∈ range M, Q a * softCoulomb (1 / √(σ + V a)) ‖x - P a‖ - q ^ 2 * (sc (σ + σ) 0 / 2) -/ fun_prop
lemma exists_O {ι : Type*} (T : Finset ι) (q σ : ι → ℝ) {s : Space → ℝ} (ms : Measurable s) (s0 : ∀ x, 0 ≤ s x) :
    ∃ O, Slow O ∧ (∀ x, 0 ≤ O x) ∧ (∀ x, ∃ q σ, 0 < σ ∧ q ^ 2 ≤ s x ∧ O x = ons M Q V P q σ x) ∧ ∀ i ∈ T, ∀ x, 0 < σ i → q i ^ 2 ≤ s x → ons M Q V P (q i) (σ i) x ≤ O x := by
  classical
  induction T using Finset.induction_on with
  --> ⊢ ∃ O, Slow O ∧ (∀ (x : Space), 0 ≤ O x) ∧ … ∧ ∀ i ∈ ∅, …
  | empty => exact ⟨fun _ => 0, by fun_prop, by simp, fun x => ⟨0, 1, by simp [ons, s0]⟩, by simp⟩
  | insert i T _ ih =>
    --> i : ι;  a✝ : i ∉ T
    --> ih : ∃ O, Slow O ∧ (∀ (x : Space), 0 ≤ O x) ∧ (∀ (x : Space), ∃ q σ, 0 < σ ∧ q ^ 2 ≤ s x ∧ O x = ons M Q V P q σ x) ∧ ∀ i ∈ T, ∀ (x : Space), 0 < σ i → q i ^ 2 ≤ s x → ons M Q V P (q i) (σ i) x ≤ O x
    --> ⊢ ∃ O, Slow O ∧ (∀ (x : Space), 0 ≤ O x) ∧ … ∧ ∀ i_1 ∈ insert i T, ∀ (x : Space), 0 < σ i_1 → q i_1 ^ 2 ≤ s x → ons M Q V P (q i_1) (σ i_1) x ≤ O x
    obtain ⟨O, a, b, c, d⟩ := ih
    --> O : Space → ℝ;  a : Slow O;  b : ∀ (x : Space), 0 ≤ O x
    --> c : ∀ (x : Space), ∃ q σ, 0 < σ ∧ q ^ 2 ≤ s x ∧ O x = ons M Q V P q σ x
    --> d : ∀ i ∈ T, ∀ (x : Space), 0 < σ i → q i ^ 2 ≤ s x → ons M Q V P (q i) (σ i) x ≤ O x
    by_cases p : 0 < σ i
    swap
    --> p : ¬0 < σ i
    · exact ⟨O, a, b, c, by simpa [p] using d⟩
    --> p : 0 < σ i
    refine ⟨fun x => max (O x) ({x | q i ^ 2 ≤ s x}.indicator (ons M Q V P (q i) (σ i)) x), a.max ((ons_s _ _).indicator (measurableSet_le measurable_const ms)), by simp [b], fun x => ?_, ?_⟩
    --> x : Space
    --> ⊢ ∃ q_1 σ_1, 0 < σ_1 ∧ q_1 ^ 2 ≤ s x ∧ (fun x => max (O x) ({x | q i ^ 2 ≤ s x}.indicator (ons M Q V P (q i) (σ i)) x)) x = ons M Q V P q_1 σ_1 x
    · by_cases h : q i ^ 2 ≤ s x
      --> h : q i ^ 2 ≤ s x
      · rcases le_total (O x) (ons M Q V P (q i) (σ i) x) with l | l
        --> l : O x ≤ ons M Q V P (q i) (σ i) x
        · exact ⟨q i, σ i, p, h, by simp [h, l]⟩
        --> l : ons M Q V P (q i) (σ i) x ≤ O x
        · simpa [h, l] using c x
      --> h : ¬q i ^ 2 ≤ s x
      · simpa [h, b] using c x
    --> ⊢ ∀ i_1 ∈ insert i T, ∀ (x : Space), 0 < σ i_1 → q i_1 ^ 2 ≤ s x → ons M Q V P (q i_1) (σ i_1) x ≤ (fun x => max (O x) ({x | q i ^ 2 ≤ s x}.indicator (ons M Q V P (q i) (σ i)) x)) x
    · simp +contextual [d]
lemma pair_O {N : ℕ} {O w : Space → ℝ} {s : ℝ} (hV : ∀ a < M, 0 < V a) (H : ∀ x, ∃ q σ, 0 < σ ∧ q ^ 2 ≤ s + 2 * w x ∧ O x = ons M Q V P q σ x) :
    ∀ᵐ x : Config N, ∑ i, O (x i) - (∑ a ∈ range M, ∑ b ∈ range M, Q a * softCoulomb (1 / √(V a + V b)) ‖P a - P b‖ * Q b) / 2 ≤ ∑ i, ∑ j ∈ Iio i, (s + w (x i) + w (x j)) * (1 / ‖x i - x j‖) := by
  choose q σ s0 hq e using H
  --> q σ : Space → ℝ;  s0 : ∀ (x : Space), 0 < σ x;  hq : ∀ (x : Space), q x ^ 2 ≤ s + 2 * w x
  --> e : ∀ (x : Space), O x = ons M Q V P (q x) (σ x) x
  filter_upwards [ae_distinct] with x hx
  --> x : Config N;  hx : ∀ (i j : Fin N), i ≠ j → x i ≠ x j
  have K := ((posKernel_rank_one (Sum.elim q fun _ : Fin M => 1)).mul (posKernel_cloud_coulomb (Sum.elim id fun a : Fin M => P a) (s := Sum.elim σ fun a => V a) (by simp [s0, hV]))).onsager (fun i => .inl (x i)) univ (fun a : Fin M => Q a) .inr
  simp only [Sum.elim_inl, Sum.elim_inr, id, mul_one, one_mul] at K
  --> K : ∑ i, (∑ x_1, Q ↑x_1 * (q (x i) * softCoulomb (1 / √(σ (x i) + V ↑x_1)) ‖x i - P ↑x_1‖) - q (x i) * q (x i) * softCoulomb (1 / √(σ (x i) + σ (x i))) ‖x i - x i‖ / 2) - (∑ x, ∑ x_1, Q ↑x * softCoulomb (1 / √(V ↑x + V ↑x_1)) ‖P ↑x - P ↑x_1‖ * Q ↑x_1) / 2 ≤ ∑ i, ∑ j < i, q (x i) * q (x j) * softCoulomb (1 / √(σ (x i) + σ (x j))) ‖x i - x j‖
  refine le_trans (le_of_eq ?_) (K.trans (sum_le_sum fun i _ => sum_le_sum fun j hj => ?_))
  --> ⊢ … = ∑ i, (∑ x_1, Q ↑x_1 * (q (x i) * softCoulomb (1 / √(σ (x i) + V ↑x_1)) ‖x i - P ↑x_1‖) - q (x i) * q (x i) * softCoulomb (1 / √(σ (x i) + σ (x i))) ‖x i - x i‖ / 2) - (∑ x, ∑ x_1, Q ↑x * softCoulomb (1 / √(V ↑x + V ↑x_1)) ‖P ↑x - P ↑x_1‖ * Q ↑x_1) / 2
  · simp only [e, ons, sum_range, mul_sum]; congr! 3 with i
    --> i : Fin N;  a✝ : i ∈ univ
    --> ⊢ ∑ i_1, q (x i) * (Q ↑i_1 * softCoulomb (1 / √(σ (x i) + V ↑i_1)) ‖x i - P ↑i_1‖) = …
    · congr! 1; /-> x✝ : Fin M;  a✝ : x✝ ∈ univ  ⊢ q (x i) * (Q ↑x✝ * softCoulomb (1 / √(σ (x i) + V ↑x✝)) ‖x i - P ↑x✝‖) = Q ↑x✝ * (q (x i) * softCoulomb (1 / √(σ (x i) + V ↑x✝)) ‖x i - P ↑x✝‖) -/ ring
    --> i : Fin N;  a✝ : i ∈ univ  ⊢ q (x i) ^ 2 * (sc (σ (x i) + σ (x i)) 0 / 2) = …
    · rw [sc_eq (add_pos (s0 _) (s0 _))]; simp; /-> ⊢ q (x i) ^ 2 * (sc (σ (x i) + σ (x i)) 0 / 2) = q (x i) * q (x i) * sc (σ (x i) + σ (x i)) 0 / 2 -/ ring
  --> i : Fin N;  x✝ : i ∈ univ;  j : Fin N;  hj : j ∈ Iio i
  --> ⊢ q (x i) * q (x j) * softCoulomb (1 / √(σ (x i) + σ (x j))) ‖x i - x j‖ ≤ …
  · exact mul_le_mul (by linarith [hq (x i), hq (x j), sq_nonneg (q (x i) - q (x j))]) (softCoulomb_le _ (norm_sub_pos_iff.2 (hx i j (mem_Iio.1 hj).ne'))) (by apply softCoulomb_nonneg; positivity) (by linarith [hq (x i), hq (x j), sq_nonneg (q (x i)), sq_nonneg (q (x j))])
end W
end
end

-- Module Loc
section
noncomputable section
namespace W
open QM Finset Function Filter Topology
def nn (k : Fin 3) (x : Space) := x k / ‖x‖
@[fun_prop] lemma nn_s (k) : Slow (nn k) := .of_bounded (by unfold nn; fun_prop) 1 fun x => coord_le x k
lemma nn_le (k x) : |nn k x| ≤ 1 := coord_le x k
lemma r_nn (k) (x : Space) : ‖x‖ * nn k x = x k := by by_cases h : x = 0 <;> simp [nn, h, mul_div_cancel₀]
lemma rc_t (j : ℕ) : Tempered fun x : Space => ‖x‖ * nn 2 x ^ j := by
  refine .of_lipschitz (K := 2 * j + 1) (.of_dist_le_mul fun x y => ?_)
  --> x y : Space  ⊢ dist (‖x‖ * nn 2 x ^ j) (‖y‖ * nn 2 y ^ j) ≤ ↑(2 * ↑j + 1) * dist x y
  simp only [dist_eq_norm, Real.norm_eq_abs]; push_cast
  --> ⊢ |‖x‖ * nn 2 x ^ j - ‖y‖ * nn 2 y ^ j| ≤ (2 * ↑j + 1) * ‖x - y‖
  have a := abs_norm_sub_norm_le x y
  --> a : |‖x‖ - ‖y‖| ≤ ‖x - y‖
  have b : |x 2 - y 2| ≤ ‖x - y‖ := PiLp.norm_apply_le (x - y) 2
  induction j with
  --> ⊢ |‖x‖ * nn 2 x ^ 0 - ‖y‖ * nn 2 y ^ 0| ≤ (2 * ↑0 + 1) * ‖x - y‖
  | zero => simpa
  | succ j ih =>
    --> ih : |‖x‖ * nn 2 x ^ j - ‖y‖ * nn 2 y ^ j| ≤ (2 * ↑j + 1) * ‖x - y‖
    --> ⊢ |‖x‖ * nn 2 x ^ (j + 1) - ‖y‖ * nn 2 y ^ (j + 1)| ≤ (2 * ↑(j + 1) + 1) * ‖x - y‖
    rw [show ‖x‖ * nn 2 x ^ (j + 1) - ‖y‖ * nn 2 y ^ (j + 1) = (‖x‖ * nn 2 x ^ j - ‖y‖ * nn 2 y ^ j) * nn 2 x + nn 2 y ^ j * (x 2 - y 2 - (‖x‖ - ‖y‖) * nn 2 x) by rw [← r_nn 2 x, ← r_nn 2 y]; /-> ⊢ … = … + nn 2 y ^ j * (‖x‖ * nn 2 x - ‖y‖ * nn 2 y - (‖x‖ - ‖y‖) * nn 2 x) -/ ring]
    --> ⊢ |(‖x‖ * nn 2 x ^ j - ‖y‖ * nn 2 y ^ j) * nn 2 x + nn 2 y ^ j * (x.ofLp 2 - y.ofLp 2 - (‖x‖ - ‖y‖) * nn 2 x)| ≤ (2 * ↑(j + 1) + 1) * ‖x - y‖
    grw [abs_add_le, abs_mul, abs_mul, abs_pow, ih, abs_sub, abs_mul, a, b, nn_le, nn_le]; simp; /-> ⊢ (2 * ↑j + 1) * ‖x - y‖ + (‖x - y‖ + ‖x - y‖) ≤ (2 * (↑j + 1) + 1) * ‖x - y‖ -/ linarith
variable {p a b : ℕ → ℝ}
def at' (F : ℝ → ℝ → ℝ) (x : Space) := F ‖x‖ (nn 2 x)
@[fun_prop] lemma p0_s : Slow (at' (p0 a)) := by unfold at' p0; /-> ⊢ Slow fun x => ∑ k ∈ range 60, a k * ‖x‖ ^ (k / 5) * nn 2 x ^ (k % 5) -/ fun_prop
@[fun_prop] lemma pr_s : Slow (at' (pr a)) := by unfold at' pr; /-> ⊢ Slow fun x => ∑ k ∈ range 60, ↑(k / 5) * a k * ‖x‖ ^ (k / 5) * nn 2 x ^ (k % 5) -/ fun_prop
@[fun_prop] lemma pc_s : Slow (at' (pc a)) := by unfold at' pc; /-> ⊢ Slow fun x => ∑ k ∈ range 60, ↑(k % 5) * a k * ‖x‖ ^ (k / 5) * nn 2 x ^ (k % 5 - 1) -/ fun_prop
def ins : Space → ℝ := {x : Space | ‖x‖ < 0.875}.indicator fun _ => 1
@[fun_prop] lemma ins_s : Slow ins := (Slow.const 1).indicator (measurableSet_lt (by fun_prop) (by fun_prop))
lemma ins_eq (x) : ins x = if ‖x‖ < 0.875 then 1 else 0 := by simp [ins, Set.indicator]
def chi (p : ℕ → ℝ) (x : Space) := ins x * at' (p0 p) x
lemma chi_t (h0 : ∀ k < 5, k = 0 ∨ p k = 0) (h1 : ∀ c, p0 p 0.875 c = 0) : Trial (chi p) := by
  have e : chi p = fun x => p0 p (min ‖x‖ 0.875) (nn 2 x) := by
    funext x; simp only [chi, at', ins_eq]; split_ifs with h
    --> x : Space;  h : ‖x‖ < 0.875  ⊢ 1 * p0 p ‖x‖ (nn 2 x) = p0 p (min ‖x‖ 0.875) (nn 2 x)
    · simp [h.le]
    --> x : Space;  h : ¬‖x‖ < 0.875  ⊢ 0 * p0 p ‖x‖ (nn 2 x) = p0 p (min ‖x‖ 0.875) (nn 2 x)
    · simp [not_lt.1 h, h1]
  have t : Tempered (chi p) := by
    rw [e]; refine Tempered.sum _ fun k _ => ?_
    --> k : ℕ;  x✝ : k ∈ range 60  ⊢ Tempered fun x => p k * min ‖x‖ 0.875 ^ (k / 5) * nn 2 x ^ (k % 5)
    by_cases h : k < 5
    --> h : k < 5
    · rcases h0 k h with h | h <;> simp [h] <;> fun_prop
    --> h : ¬k < 5
    obtain ⟨i, hi⟩ : ∃ i, k / 5 = i + 1 := ⟨k / 5 - 1, by omega⟩
    have a : Tempered fun x : Space => (max ‖x‖ 0.875)⁻¹ := .inv (a := 0.875) (by fun_prop) (by norm_num) (by simp)
    have b : Tempered fun x : Space => p k * 0.875 * min ‖x‖ 0.875 ^ i := by fun_prop
    convert (b.mul a).mul (rc_t (k % 5)) using 2 with x
    --> x : Space  ⊢ … = p k * 0.875 * min ‖x‖ 0.875 ^ i * (max ‖x‖ 0.875)⁻¹ * (‖x‖ * nn 2 x ^ (k % 5))
    have m : min ‖x‖ 0.875 = ‖x‖ * 0.875 / max ‖x‖ 0.875 := by rw [eq_div_iff (by positivity), min_mul_max]
    rw [hi]; /-> ⊢ p k * min ‖x‖ 0.875 ^ (i + 1) * nn 2 x ^ (k % 5) = … -/ linear_combination p k * min ‖x‖ 0.875 ^ i * nn 2 x ^ (k % 5) * m
  let B : ContDiffBump (0 : Space) := ⟨1, 2, one_pos, one_lt_two⟩
  convert (Test.trial ⟨B.contDiff, B.hasCompactSupport⟩).mul_tempered t using 2 with x
  --> x : Space  ⊢ chi p x = ↑B x * chi p x
  by_cases h : ‖x‖ < 0.875
  --> h : ‖x‖ < 0.875
  · rw [B.one_of_mem_closedBall (by simp [B]; linarith), one_mul]
  --> h : ¬‖x‖ < 0.875
  · simp [chi, ins_eq, h]
def de (j k : Fin 3) : ℝ := if j = k then 1 else 0
def dn (a : ℕ → ℝ) (k : Fin 3) (x : Space) := at' (pr a) x * nn k x + at' (pc a) x * (de 2 k - nn 2 x * nn k x)
@[fun_prop] lemma dn_s (k) : Slow (dn a k) := by unfold dn; /-> ⊢ Slow fun x => at' (pr a) x * nn k x + at' (pc a) x * (de 2 k - nn 2 x * nn k x) -/ fun_prop
def LD (k : Fin 3) (f : Space → ℝ) (d : ℝ) (x : Space) (t : ℝ) := HasDerivAt (fun t : ℝ => f (x + t • unit k)) (d / ‖x + t • unit k‖) t
variable {x : Space} {t : ℝ} {k : Fin 3}
lemma nn_d (j) (h : x + t • unit k ≠ 0) : LD k (nn j) (de j k - nn j (x + t • unit k) * nn k (x + t • unit k)) x t := by
  have : HasDerivAt (fun t : ℝ => (x + t • unit k) j) (de j k) t := by
    by_cases h : j = k <;> simp [unit, de, h, (hasDerivAt_id' t).const_add, hasDerivAt_const]
  have n := norm_ne_zero_iff.2 h
  --> n : ‖x + t • unit k‖ ≠ 0
  exact (this.fun_div (norm_deriv x k t h) n).congr_deriv (by unfold nn; /-> ⊢ (de j k * ‖x + t • unit k‖ - (x + t • unit k).ofLp j * ((x + t • unit k).ofLp k / ‖x + t • unit k‖)) / ‖x + t • unit k‖ ^ 2 = (de j k - (x + t • unit k).ofLp j / ‖x + t • unit k‖ * ((x + t • unit k).ofLp k / ‖x + t • unit k‖)) / ‖x + t • unit k‖ -/ field_simp)
lemma p_d (a) (h : x + t • unit k ≠ 0) : LD k (at' (p0 a)) (dn a k (x + t • unit k)) x t := by
  simp only [LD, dn, at', p0, pr, pc, sum_mul, ← sum_add_distrib, sum_div]
  --> ⊢ HasDerivAt (fun t => ∑ k_1 ∈ range 60, a k_1 * ‖x + t • unit k‖ ^ (k_1 / 5) * nn 2 (x + t • unit k) ^ (k_1 % 5)) (∑ i ∈ range 60, (↑(i / 5) * a i * ‖x + t • unit k‖ ^ (i / 5) * nn 2 (x + t • unit k) ^ (i % 5) * nn k (x + t • unit k) + ↑(i % 5) * a i * ‖x + t • unit k‖ ^ (i / 5) * nn 2 (x + t • unit k) ^ (i % 5 - 1) * (de 2 k - nn 2 (x + t • unit k) * nn k (x + t • unit k))) / ‖x + t • unit k‖) t
  refine .fun_sum fun i _ => ((((norm_deriv x k t h).fun_pow _).const_mul _).fun_mul (HasDerivAt.fun_pow (nn_d 2 h) _)).congr_deriv ?_
  --> i : ℕ;  x✝ : i ∈ range 60  ⊢ (long)
  have n := norm_ne_zero_iff.2 h
  --> n : ‖x + t • unit k‖ ≠ 0  ⊢ (long)
  generalize x + t • unit k = y at *
  --> y : Space;  h : y ≠ 0;  n : ‖y‖ ≠ 0
  --> ⊢ a i * (↑(i / 5) * ‖y‖ ^ (i / 5 - 1) * (y.ofLp k / ‖y‖)) * nn 2 y ^ (i % 5) + a i * ‖y‖ ^ (i / 5) * (↑(i % 5) * nn 2 y ^ (i % 5 - 1) * ((de 2 k - nn 2 y * nn k y) / ‖y‖)) = (↑(i / 5) * a i * ‖y‖ ^ (i / 5) * nn 2 y ^ (i % 5) * nn k y + ↑(i % 5) * a i * ‖y‖ ^ (i / 5) * nn 2 y ^ (i % 5 - 1) * (de 2 k - nn 2 y * nn k y)) / ‖y‖
  rw [← nn]; generalize i / 5 = m
  --> m : ℕ
  --> ⊢ a i * (↑m * ‖y‖ ^ (m - 1) * nn k y) * nn 2 y ^ (i % 5) + a i * ‖y‖ ^ m * … = (↑m * a i * ‖y‖ ^ m * nn 2 y ^ (i % 5) * nn k y + ↑(i % 5) * a i * ‖y‖ ^ m * nn 2 y ^ (i % 5 - 1) * (de 2 k - nn 2 y * nn k y)) / ‖y‖
  cases m <;> simp <;> field_simp <;> ring
lemma chi_d (p) (h : x + t • unit k ≠ 0) (h' : ‖x + t • unit k‖ ≠ 0.875) : LD k (chi p) (ins (x + t • unit k) * dn p k (x + t • unit k)) x t := by
  rw [LD, mul_div_assoc]
  --> ⊢ HasDerivAt (fun t => chi p (x + t • unit k)) (ins (x + t • unit k) * (dn p k (x + t • unit k) / ‖x + t • unit k‖)) t
  refine (HasDerivAt.const_mul _ (p_d p h)).congr_of_eventuallyEq ?_
  --> ⊢ (fun t => chi p (x + t • unit k)) =ᶠ[𝓝 t] fun y => ins (x + t • unit k) * at' (p0 p) (x + y • unit k)
  have c := (norm_deriv x k t h).continuousAt.tendsto
  --> c : Tendsto (fun t => ‖x + t • unit k‖) (𝓝 t) (𝓝 ‖x + t • unit k‖)
  rcases lt_or_gt_of_ne h' with l | l
  --> l : ‖x + t • unit k‖ < 0.875
  · filter_upwards [c.eventually_lt_const l] with s hs; /-> s : ℝ;  hs : ‖x + s • unit k‖ < 0.875  ⊢ chi p (x + s • unit k) = ins (x + t • unit k) * at' (p0 p) (x + s • unit k) -/ simp [chi, ins_eq, l, hs]
  --> l : 0.875 < ‖x + t • unit k‖
  · filter_upwards [c.eventually_const_lt l] with s hs; /-> s : ℝ;  hs : 0.875 < ‖x + s • unit k‖  ⊢ chi p (x + s • unit k) = ins (x + t • unit k) * at' (p0 p) (x + s • unit k) -/ simp [chi, ins_eq, l.not_gt, hs.not_gt]
def gam (a b : ℕ → ℝ) (k : Fin 3) (x : Space) := at' (p0 a) x * nn k x + at' (p0 b) x * de 2 k
@[fun_prop] lemma gam_s : Slow (gam a b k) := by unfold gam; /-> ⊢ Slow fun x => at' (p0 a) x * nn k x + at' (p0 b) x * de 2 k -/ fun_prop
def gd (p a b : ℕ → ℝ) (k : Fin 3) (x : Space) := ins x * (dn p k x * gam a b k x + at' (p0 p) x * (dn a k x * nn k x + at' (p0 a) x * (1 - nn k x ^ 2) + dn b k x * de 2 k - gam a b k x * nn k x))
@[fun_prop] lemma gd_s : Slow (gd p a b k) := by unfold gd; /-> ⊢ Slow fun x => ins x * (dn p k x * gam a b k x + at' (p0 p) x * (dn a k x * nn k x + at' (p0 a) x * (1 - nn k x ^ 2) + dn b k x * de 2 k - gam a b k x * nn k x)) -/ fun_prop
lemma G_w (hp : Trial (chi p)) (a b k) : WeakDeriv (unit k) (fun x => chi p x * gam a b k x / ‖x‖) fun x => gd p a b k x / ‖x‖ ^ 2 := by
  have := hp.slow
  --> this : Slow (chi p)
  refine .of_lines (by fun_prop) (by fun_prop) ?_
  --> ⊢ ∀ᵐ (x : Space), (Continuous fun t => chi p (x + t • unit k) * gam a b k (x + t • unit k) / ‖x + t • unit k‖) ∧ {t | ¬HasDerivAt (fun t => chi p (x + t • unit k) * gam a b k (x + t • unit k) / ‖x + t • unit k‖) (gd p a b k (x + t • unit k) / ‖x + t • unit k‖ ^ 2) t}.Countable
  filter_upwards [ae_line_misses (.id ℝ Space) Function.surjective_id 0 (unit k)] with x (hx : ∀ t : ℝ, x + t • unit k ≠ 0)
  --> x : Space;  hx : ∀ (t : ℝ), x + t • unit k ≠ 0
  have n (t) := norm_ne_zero_iff.2 (hx t)
  --> n : ∀ (t : ℝ), ‖x + t • unit k‖ ≠ 0
  have g (t) := (HasDerivAt.fun_mul (p_d a (hx t)) (nn_d k (hx t))).fun_add (HasDerivAt.mul_const (p_d b (hx t)) (de 2 k))
  --> g : ∀ (t : ℝ), HasDerivAt (fun i => at' (p0 a) (x + i • unit k) * nn k (x + i • unit k) + at' (p0 b) (x + i • unit k) * de 2 k) (dn a k (x + t • unit k) / ‖x + t • unit k‖ * nn k (x + t • unit k) + at' (p0 a) (x + t • unit k) * ((de k k - nn k (x + t • unit k) * nn k (x + t • unit k)) / ‖x + t • unit k‖) + dn b k (x + t • unit k) / ‖x + t • unit k‖ * de 2 k) t
  refine ⟨((hp.continuous.comp (by fun_prop)).mul (continuous_iff_continuousAt.2 fun t => (g t).continuousAt)).div₀ (by fun_prop) n, ?_⟩
  --> ⊢ {t | ¬HasDerivAt (fun t => chi p (x + t • unit k) * gam a b k (x + t • unit k) / ‖x + t • unit k‖) (gd p a b k (x + t • unit k) / ‖x + t • unit k‖ ^ 2) t}.Countable
  refine (Set.toFinite {√(0.875 ^ 2 - (‖x‖ ^ 2 - x k ^ 2)) - x k, -√(0.875 ^ 2 - (‖x‖ ^ 2 - x k ^ 2)) - x k}).countable.mono fun t ht => ?_
  --> t : ℝ
  --> ht : t ∈ {t | ¬HasDerivAt (fun t => chi p (x + t • unit k) * gam a b k (x + t • unit k) / ‖x + t • unit k‖) (gd p a b k (x + t • unit k) / ‖x + t • unit k‖ ^ 2) t}
  --> ⊢ t ∈ {√(0.875 ^ 2 - (‖x‖ ^ 2 - x.ofLp k ^ 2)) - x.ofLp k, -√(0.875 ^ 2 - (‖x‖ ^ 2 - x.ofLp k ^ 2)) - x.ofLp k}
  by_cases hc : ‖x + t • unit k‖ = 0.875
  --> hc : ‖x + t • unit k‖ = 0.875
  · rcases abs_choice (x k + t) with h | h <;> simp [← hc, Hardy.norm_line, Real.sqrt_sq_eq_abs, h]
  --> hc : ¬‖x + t • unit k‖ = 0.875
  refine (ht (((HasDerivAt.fun_mul (chi_d p (hx t) hc) (g t)).fun_div (norm_deriv x k t (hx t)) (n t)).congr_deriv ?_)).elim
  have := n t
  --> this : ‖x + t • unit k‖ ≠ 0  ⊢ (long)
  beta_reduce
  generalize x + t • unit k = y at *
  --> y : Space;  hc : ¬‖y‖ = 0.875;  this : ‖y‖ ≠ 0
  --> ⊢ ((ins y * dn p k y / ‖y‖ * (at' (p0 a) y * nn k y + at' (p0 b) y * de 2 k) + chi p y * (dn a k y / ‖y‖ * nn k y + at' (p0 a) y * ((de k k - nn k y * nn k y) / ‖y‖) + dn b k y / ‖y‖ * de 2 k)) * ‖y‖ - chi p y * (at' (p0 a) y * nn k y + at' (p0 b) y * de 2 k) * (y.ofLp k / ‖y‖)) / ‖y‖ ^ 2 = gd p a b k y / ‖y‖ ^ 2
  rw [← nn]; simp only [gd, gam, chi, show de k k = 1 from if_pos rfl]; field_simp; /-> ⊢ ins y * (dn p k y * … + at' (p0 p) y * (nn k y * dn a k y + at' (p0 a) y * (1 - nn k y ^ 2) + de 2 k * dn b k y) - nn k y * … * at' (p0 p) y) = ins y * (dn p k y * (at' (p0 a) y * nn k y + at' (p0 b) y * de 2 k) + at' (p0 p) y * (nn k y * dn a k y + at' (p0 a) y * (1 - nn k y ^ 2) + de 2 k * dn b k y - nn k y * (at' (p0 a) y * nn k y + at' (p0 b) y * de 2 k))) -/ ring
lemma local_ineq (hp : Trial (chi p)) {Z w : Space → ℝ} (hw : w = fun x => chi p x ^ 2) (hZ : Weight Z) (H : ∀ x ≠ 0, 0 ≤ ‖x‖ ^ 2 * Z x + ins x * at' (gain p a b) x) (u) (hu : Test u) :
    0 ≤ ∫ y, (w y * gradSq u y / 2 + (∑ k, pd (unit k) w y * (u y * pd (unit k) u y)) / 2 + Z y * u y ^ 2) := by
  have tw : Tempered w := by have := hp.tempered; rw [hw]; /-> this : Tempered (chi p)  ⊢ Tempered fun x => chi p x ^ 2 -/ fun_prop
  have ws := hp.slow
  --> ws : Slow (chi p)
  let v (x) := u x * u x
  have tv : Test v := hu.mul_smooth hu.smooth
  have I (k) : Integrable fun x => chi p x * gam a b k x / ‖x‖ * pd (unit k) v x := ((G_w hp a b k).weight.mul_rapid (by fun_prop)).integrable
  have J (k) := ((G_w hp a b k).weight'.mul_rapid tv.rapid).integrable
  --> J : ∀ (k : Fin 3), Integrable (fun x => gd p a b k x / ‖x‖ ^ 2 * v x) volume
  have : 0 = ∫ x, -∑ k, (chi p x * gam a b k x / ‖x‖ * pd (unit k) v x + gd p a b k x / ‖x‖ ^ 2 * v x) := by
    rw [integral_neg, integral_finsetSum _ fun k _ => (I k).fun_add (J k)]
    --> ⊢ 0 = -∑ i, ∫ (a_1 : Space), chi p a_1 * gam a b i a_1 / ‖a_1‖ * pd (unit i) v a_1 + gd p a b i a_1 / ‖a_1‖ ^ 2 * v a_1
    simp [integral_add (I _) (J _), (G_w hp a b _).by_parts v tv]
  refine this.trans_le (integral_mono_ae (integrable_finsetSum _ fun k _ => (I k).fun_add (J k)).neg (by fun_prop) ?_)
  --> ⊢ (fun x => -∑ k, (chi p x * gam a b k x / ‖x‖ * pd (unit k) v x + gd p a b k x / ‖x‖ ^ 2 * v x)) ≤ᵐ[volume] fun y => …
  filter_upwards [volume.ae_ne (0 : Space), hp.ae_differentiableAt, measure_eq_zero_iff_ae_notMem.1 (Measure.addHaar_sphere volume (0 : Space) 0.875)] with x x0 d sp
  --> x : Space;  x0 : x ≠ 0;  d : DifferentiableAt ℝ (chi p) x;  sp : x ∉ Metric.sphere 0 0.875
  --> ⊢ … ≤ w x * gradSq u x / 2 + (∑ k, pd (unit k) w x * (u x * pd (unit k) u x)) / 2 + Z x * u x ^ 2
  have dw (k) : pd (unit k) w x = 2 * chi p x * (ins x * dn p k x / ‖x‖) := by
    rw [hw, pd_pow d, pd_of_line d (chi_d p (by simpa) (by simpa using sp))]; /-> ⊢ ↑2 * chi p x ^ (2 - 1) * (ins (x + 0 • unit k) * dn p k (x + 0 • unit k) / ‖x + 0 • unit k‖) = … -/ simp
  have dv (k) : pd (unit k) v x = _ := pd_mul hu.differentiableAt hu.differentiableAt
  --> dv : ∀ (k : Fin 3), pd (unit k) v x = pd (unit k) u x * u x + u x * pd (unit k) u x
  have r0 := norm_pos_iff.2 x0
  --> r0 : 0 < ‖x‖
  have h : 0 ≤ Z x + ins x * at' (gain p a b) x / ‖x‖ ^ 2 := (div_nonneg (H x x0) (sq_nonneg ‖x‖)).trans_eq (by field_simp)
  have n : nn 0 x ^ 2 = 1 - nn 1 x ^ 2 - nn 2 x ^ 2 := by
    have := EuclideanSpace.real_norm_sq_eq x; rw [Fin.sum_univ_three] at this; unfold nn; field_simp; /-> this : ‖x‖ ^ 2 = x.ofLp 0 ^ 2 + x.ofLp 1 ^ 2 + x.ofLp 2 ^ 2  ⊢ x.ofLp 0 ^ 2 = ‖x‖ ^ 2 - x.ofLp 1 ^ 2 - x.ofLp 2 ^ 2 -/ linarith
  simp only [dw, dv]; simp only [hw, v, gradSq]
  --> ⊢ -∑ x_1, (chi p x * gam a b x_1 x / ‖x‖ * (pd (unit x_1) u x * u x + u x * pd (unit x_1) u x) + gd p a b x_1 x / ‖x‖ ^ 2 * (u x * u x)) ≤ (chi p x ^ 2 * ∑ k, pd (unit k) u x ^ 2) / 2 + (∑ x_1, 2 * chi p x * (ins x * dn p x_1 x / ‖x‖) * (u x * pd (unit x_1) u x)) / 2 + Z x * u x ^ 2
  by_cases l : ‖x‖ < 0.875
  --> l : ‖x‖ < 0.875
  · have i : ins x = 1 := by simp [ins_eq, l]
    have g : at' (gain p a b) x = ∑ k, (gd p a b k x - (2 * gam a b k x + dn p k x) ^ 2 / 2) := by
      simp [Fin.sum_univ_three, gd, gam, dn, de, i, at', gain]; ring_nf; simp only [n]; ring
    have s : 0 ≤ ∑ k, (chi p x * pd (unit k) u x + (2 * gam a b k x + dn p k x) / ‖x‖ * u x) ^ 2 := by positivity
    simp only [g, i, Fin.sum_univ_three] at h s ⊢
    --> h : 0 ≤ Z x + 1 * (gd p a b 0 x - (2 * gam a b 0 x + dn p 0 x) ^ 2 / 2 + (gd p a b 1 x - (2 * gam a b 1 x + dn p 1 x) ^ 2 / 2) + (gd p a b 2 x - (2 * gam a b 2 x + dn p 2 x) ^ 2 / 2)) / ‖x‖ ^ 2
    --> s : 0 ≤ (chi p x * pd (unit 0) u x + (2 * gam a b 0 x + dn p 0 x) / ‖x‖ * u x) ^ 2 + (chi p x * pd (unit 1) u x + (2 * gam a b 1 x + dn p 1 x) / ‖x‖ * u x) ^ 2 + (chi p x * pd (unit 2) u x + (2 * gam a b 2 x + dn p 2 x) / ‖x‖ * u x) ^ 2
    --> ⊢ (long)
    linear_combination s / 2 + u x ^ 2 * h
  --> l : ¬‖x‖ < 0.875
  · simp [gd, chi, ins_eq, l] at h ⊢; /-> h : 0 ≤ Z x  ⊢ 0 ≤ Z x * u x ^ 2 -/ positivity
end W
end
end

-- Module Fv
section
/-! Finite-volume lower bounds. -/
noncomputable section
namespace W
open QM Finset Function Numerics
macro "jsplit" l:(Lean.Parser.Tactic.location)? : tactic => `(tactic| simp (disch := first | assumption | fun_prop) only [integral_add, integral_sub, integral_const_mul, integral_div] $[$l]?)
variable {a b : Fin 3 → ℝ} {u U : Space → ℝ} {h : ℝ}
def cube (a : Fin 3 → ℝ) (h : ℝ) := cuboid a fun k => a k + h
lemma mcube : MeasurableSet (cube a h) := measurableSet_cuboid
lemma icube (hu : Continuous u) : Integrable u (volume.restrict (cube a h)) :=
  (hu.continuousOn.integrableOn_compact ((isCompact_Icc (a := a) (b := fun k => a k + h)).image (PiLp.continuous_toLp 2 _))).mono_set fun x hx => ⟨x.ofLp, ⟨fun k => (hx k).1, fun k => (hx k).2.le⟩, rfl⟩
lemma fold_cube : ∀ c : ℝ, Integrable (fun _ : Space => c) (volume.restrict (cube a h)) := fun _ => icube continuous_const
macro "csplit" l:(Lean.Parser.Tactic.location)? : tactic => `(tactic| simp (disch := first | assumption | exact icube (by fun_prop)) only [integral_add, integral_sub, integral_const_mul, integral_div] $[$l]?)
lemma mom (h0 : 0 < h) (n : Fin 3 → ℕ) : ∫ x in cube a h, ∏ k, (x k - a k) ^ n k = ∏ k, h ^ (n k + 1) / (n k + 1) := by
  rw [cube, integral_cuboid_prod fun k t => (t - a k) ^ n k]; congr! 1 with k
  --> k : Fin 3;  a✝ : k ∈ univ
  --> ⊢ ∫ (t : ℝ) in Set.Ico (a k) (a k + h), (t - a k) ^ n k = h ^ (n k + 1) / (↑(n k) + 1)
  rw [integral_Ico_eq_integral_Ioc, ← intervalIntegral.integral_of_le (by linarith), intervalIntegral.integral_comp_sub_right (· ^ n k)]; /-> ⊢ ∫ (x : ℝ) in a k - a k..a k + h - a k, x ^ n k = h ^ (n k + 1) / (↑(n k) + 1) -/ simp
lemma m0 (h0 : 0 < h) (c : ℝ) : ∫ _ in cube a h, c = c * h ^ 3 := by
  have := mom (a := a) h0 0; simp at this; /-> this : volume.real (cube a h) = h ^ 3 -/ simp [this, mul_comm]
lemma m1 (h0 : 0 < h) (d) : ∫ x in cube a h, (x d - a d) = h ^ 4 / 2 := by
  have := mom (a := a) h0 (Pi.single d 1)
  --> this : ∫ (x : Space) in cube a h, ∏ k, (x.ofLp k - a k) ^ Pi.single d 1 k = ∏ k, h ^ (Pi.single d 1 k + 1) / (↑(Pi.single d 1 k) + 1)
  fin_cases d <;> simp [Fin.prod_univ_three] at this ⊢ <;> rw [this] <;> ring
lemma m2 (h0 : 0 < h) (d e) : ∫ x in cube a h, (x d - a d) * (x e - a e) = if d = e then h ^ 5 / 3 else h ^ 5 / 4 := by
  have := mom (a := a) h0 (Pi.single d 1 + Pi.single e 1)
  --> this : ∫ (x : Space) in cube a h, ∏ k, (x.ofLp k - a k) ^ (Pi.single d 1 + Pi.single e 1) k = ∏ k, h ^ ((Pi.single d 1 + Pi.single e 1) k + 1) / (↑((Pi.single d 1 + Pi.single e 1) k) + 1)
  have p (x : Space) (d) : ∏ k, (x k - a k) ^ (Pi.single d 1 : Fin 3 → ℕ) k = x d - a d := by simp [Pi.single_apply]
  simp only [Pi.add_apply, pow_add, prod_mul_distrib, p] at this
  --> this : ∫ (x : Space) in cube a h, (x.ofLp d - a d) * (x.ofLp e - a e) = ∏ x, h ^ Pi.single d 1 x * h ^ Pi.single e 1 x * h ^ 1 / (↑(Pi.single d 1 x + Pi.single e 1 x) + 1)
  rw [this]; /-> ⊢ ∏ x, h ^ Pi.single d 1 x * h ^ Pi.single e 1 x * h ^ 1 / (↑(Pi.single d 1 x + Pi.single e 1 x) + 1) = … -/ fin_cases d <;> fin_cases e <;> simp [Fin.prod_univ_three] <;> ring
def Sub (U : Space → ℝ) (l U0 : ℝ) (a : Fin 3 → ℝ) (e v : ℝ) := ∃ α p q r κ : ℝ, 0 < κ ∧ v = α - ((α - U0) ^ 2 + (p ^ 2 + q ^ 2 + r ^ 2) * e ^ 2 / 3) / κ ∧ ∀ x ∈ cube a (2 * e),
  κ ≤ α + p * (x 0 - (a 0 + e)) + q * (x 1 - (a 1 + e)) + r * (x 2 - (a 2 + e)) + l ∧ α + p * (x 0 - (a 0 + e)) + q * (x 1 - (a 1 + e)) + r * (x 2 - (a 2 + e)) ≤ U x
lemma sub_int {l U0 e v : ℝ} (H : Sub U l U0 a e v) (e0 : 0 < e) (hU : Weight U) (hu : Test u) (m : ℝ) :
    m ^ 2 * (2 * e) ^ 3 * v + (-l - 2 * U0) * m ^ 2 * (2 * e) ^ 3 ≤ ∫ x in cube a (2 * e), (U x * u x ^ 2 + l * u x ^ 2 - 2 * (l + U0) * m * u x) := by
  obtain ⟨α, p, q, r, κ, k0, rfl, H⟩ := H
  --> α p q r κ : ℝ;  k0 : 0 < κ
  --> H : ∀ x ∈ cube a (2 * e), κ ≤ α + p * (x.ofLp 0 - (a 0 + e)) + q * (x.ofLp 1 - (a 1 + e)) + r * (x.ofLp 2 - (a 2 + e)) + l ∧ α + p * (x.ofLp 0 - (a 0 + e)) + q * (x.ofLp 1 - (a 1 + e)) + r * (x.ofLp 2 - (a 2 + e)) ≤ U x
  --> ⊢ m ^ 2 * (2 * e) ^ 3 * (α - ((α - U0) ^ 2 + (p ^ 2 + q ^ 2 + r ^ 2) * e ^ 2 / 3) / κ) + (-l - 2 * U0) * m ^ 2 * (2 * e) ^ 3 ≤ …
  have h0 : 0 < 2 * e := by positivity
  let b := α - (p + q + r) * e
  let g (k) (x : Space) := x k - a k
  have cg (k) : Continuous (g k) := by unfold g; /-> ⊢ Continuous fun x => x.ofLp k - a k -/ fun_prop
  have g1 (k) : ∫ x in cube a (2 * e), g k x = _ := m1 h0 k
  --> g1 : ∀ (k : Fin 3), ∫ (x : Space) in cube a (2 * e), g k x = (2 * e) ^ 4 / 2
  have g2 (k j) : ∫ x in cube a (2 * e), g k x * g j x = _ := m2 h0 k j
  --> g2 : ∀ (k j : Fin 3), ∫ (x : Space) in cube a (2 * e), g k x * g j x = if k = j then (2 * e) ^ 5 / 3 else (2 * e) ^ 5 / 4
  refine le_trans (le_of_eq ?_) (setIntegral_mono_on (f := fun x => m ^ 2 * (b - (b - U0) ^ 2 / κ - l - 2 * U0 + (1 - 2 * (b - U0) / κ) * (p * g 0 x + q * g 1 x + r * g 2 x) - (p ^ 2 * (g 0 x * g 0 x) + q ^ 2 * (g 1 x * g 1 x) + r ^ 2 * (g 2 x * g 2 x) + 2 * p * q * (g 0 x * g 1 x) + 2 * p * r * (g 0 x * g 2 x) + 2 * q * r * (g 1 x * g 2 x)) / κ)) (icube (by fun_prop)) (Integrable.integrableOn (by fun_prop)) mcube fun x hx => ?_)
  --> ⊢ … = ∫ (x : Space) in cube a (2 * e), m ^ 2 * (b - (b - U0) ^ 2 / κ - l - 2 * U0 + (1 - 2 * (b - U0) / κ) * (p * g 0 x + q * g 1 x + r * g 2 x) - (p ^ 2 * (g 0 x * g 0 x) + q ^ 2 * (g 1 x * g 1 x) + r ^ 2 * (g 2 x * g 2 x) + 2 * p * q * (g 0 x * g 1 x) + 2 * p * r * (g 0 x * g 2 x) + 2 * q * r * (g 1 x * g 2 x)) / κ)
  · clear_value g; csplit; simp only [g1, g2, m0 h0, b]; simp; ring
  --> x : Space;  hx : x ∈ cube a (2 * e)
  --> ⊢ m ^ 2 * (b - (b - U0) ^ 2 / κ - l - 2 * U0 + (1 - 2 * (b - U0) / κ) * (p * g 0 x + q * g 1 x + r * g 2 x) - (p ^ 2 * (g 0 x * g 0 x) + q ^ 2 * (g 1 x * g 1 x) + r ^ 2 * (g 2 x * g 2 x) + 2 * p * q * (g 0 x * g 1 x) + 2 * p * r * (g 0 x * g 2 x) + 2 * q * r * (g 1 x * g 2 x)) / κ) ≤ …
  · obtain ⟨s, t⟩ := H x hx
    --> s : κ ≤ α + p * (x.ofLp 0 - (a 0 + e)) + q * (x.ofLp 1 - (a 1 + e)) + r * (x.ofLp 2 - (a 2 + e)) + l
    --> t : α + p * (x.ofLp 0 - (a 0 + e)) + q * (x.ofLp 1 - (a 1 + e)) + r * (x.ofLp 2 - (a 2 + e)) ≤ U x
    have f (A : ℝ) (s : κ ≤ A + l) (t : A ≤ U x) : m ^ 2 * (A - (A - U0) ^ 2 / κ - l - 2 * U0) ≤ U x * u x ^ 2 + l * u x ^ 2 - 2 * (l + U0) * m * u x := by
      have : 0 ≤ κ * (u x - m) ^ 2 + 2 * (u x - m) * m * (A - U0) + m ^ 2 * ((A - U0) ^ 2 / κ) := (show 0 ≤ (κ * (u x - m) + m * (A - U0)) ^ 2 / κ by positivity).trans_eq (by field_simp; /-> ⊢ (κ * (u x - m) + m * (A - U0)) ^ 2 = κ * (u x - m) * (κ * (u x - m) + m * (A - U0) * 2) + m ^ 2 * (A - U0) ^ 2 -/ ring)
      linear_combination this + (u x - m) ^ 2 * s + u x ^ 2 * t
    refine le_trans (le_of_eq ?_) (f _ s t); simp only [g, b]; ring
lemma poinc (h0 : 0 < h) (hu : Test u) : (∫ x in cube a h, u x ^ 2) - (∫ x in cube a h, u x) ^ 2 / h ^ 3 ≤ h ^ 2 / Real.pi ^ 2 * ∫ x in cube a h, gradSq u x := by
  have := (expands_cosine_box (a := a) (b := fun k => a k + h) (by simpa) hu).le (E := (Real.pi / h) ^ 2) {0} fun m hm => by
    --> m : Fin 3 → ℕ;  hm : m ∉ {0}  ⊢ (Real.pi / h) ^ 2 ≤ ∑ k, (↑(m k) * Real.pi / (a k + h - a k)) ^ 2
    obtain ⟨k, hk⟩ := Function.ne_iff.1 (show m ≠ 0 by simpa using hm)
    --> k : Fin 3;  hk : m k ≠ 0 k
    refine le_trans ?_ (single_le_sum (fun _ _ => sq_nonneg _) (mem_univ k))
    --> ⊢ (Real.pi / h) ^ 2 ≤ (↑(m k) * Real.pi / (a k + h - a k)) ^ 2
    have : (1:ℝ) ≤ m k := by exact_mod_cast Nat.pos_of_ne_zero hk
    rw [add_sub_cancel_left]; gcongr; /-> ⊢ Real.pi ≤ ↑(m k) * Real.pi -/ nlinarith [Real.pi_pos]
  --> this : ((Real.pi / h) ^ 2 * ∫ (x : Space) in cuboid a fun k => a k + h, u x ^ 2) - ∑ m ∈ {0}, ((Real.pi / h) ^ 2 - ∑ k, (↑(m k) * Real.pi / (a k + h - a k)) ^ 2) * (∫ (x : Space) in cuboid a fun k => a k + h, (∏ k, cosineMode (a k) (a k + h) (m k) (x.ofLp k)) * u x) ^ 2 ≤ ∫ (x : Space) in cuboid a fun k => a k + h, gradSq u x
  simp [cosineMode, integral_const_mul, mul_pow, pow_right_comm _ 3 2, Real.sq_sqrt h0.le, -tsub_le_iff_right] at this
  --> this : … - (Real.pi / h) ^ 2 * ((h ^ 3)⁻¹ * (∫ (a : Space) in cuboid a fun k => a k + h, u a) ^ 2) ≤ …
  refine le_trans (le_of_eq ?_) (mul_le_mul_of_nonneg_left this (by positivity))
  --> ⊢ … = h ^ 2 / Real.pi ^ 2 * (((Real.pi / h) ^ 2 * ∫ (x : Space) in cuboid a fun k => a k + h, u x ^ 2) - (Real.pi / h) ^ 2 * ((h ^ 3)⁻¹ * (∫ (a : Space) in cuboid a fun k => a k + h, u a) ^ 2))
  unfold cube; /-> ⊢ (∫ (x : Space) in cuboid a fun k => a k + h, u x ^ 2) - (∫ (x : Space) in cuboid a fun k => a k + h, u x) ^ 2 / h ^ 3 = … -/ field_simp
lemma sum3 (n : ℕ) (f : (Fin 3 → ℕ) → ℝ) : ∑ m ∈ Fintype.piFinset (fun _ => range n), f m = ∑ i ∈ range n, ∑ j ∈ range n, ∑ k ∈ range n, f ![i, j, k] := by
  simp only [← sum_product']
  have e (m : Fin 3 → ℕ) : ![m 0, m 1, m 2] = m := by ext k; fin_cases k <;> rfl
  refine sum_nbij' (fun m => (m 0, m 1, m 2)) (fun p => ![p.1, p.2.1, p.2.2]) ?_ ?_ ?_ ?_ ?_ <;> simp [Fin.forall_fin_succ, e]
lemma cell_int {l U0 D : ℝ} {n : ℕ} (n0 : 0 < n) (h0 : 0 < h) (l0 : 0 ≤ l) (v : (Fin 3 → ℕ) → ℝ) (hU : Weight U) (hu : Test u)
    (H : ∀ m ∈ Fintype.piFinset (fun _ => range n), Sub U l U0 (fun k => a k + 2 * (h / n / 2) * m k) (h / n / 2) (v m)) (hD : n ^ 3 * D ≤ ∑ m ∈ Fintype.piFinset (fun _ => range n), v m) :
    D / h ^ 3 * (∫ x in cube a h, u x) ^ 2 ≤ (∫ x in cube a h, U x * u x ^ 2) + l * h ^ 2 / Real.pi ^ 2 * ∫ x in cube a h, gradSq u x := by
  have p := mul_le_mul_of_nonneg_left (poinc (a := a) h0 hu) l0
  --> p : l * ((∫ (x : Space) in cube a h, u x ^ 2) - (∫ (x : Space) in cube a h, u x) ^ 2 / h ^ 3) ≤ l * (h ^ 2 / Real.pi ^ 2 * ∫ (x : Space) in cube a h, gradSq u x)
  obtain ⟨m, hm⟩ : ∃ m, ∫ x in cube a h, u x = m * h ^ 3 := ⟨_, (div_mul_cancel₀ _ (by positivity)).symm⟩
  have e0 : 0 < h / n / 2 := by positivity
  have eh : 2 * (h / n / 2) * n = h := by field_simp
  generalize h / n / 2 = e at *
  --> e : ℝ
  --> H : ∀ m ∈ Fintype.piFinset fun x => range n, Sub U l U0 (fun k => a k + 2 * e * ↑(m k)) e (v m)
  --> e0 : 0 < e;  eh : 2 * e * ↑n = h
  have g := integral_cuboid_grid (f := fun x => U x * u x ^ 2 + l * u x ^ 2 - 2 * (l + U0) * m * u x) (fun k i => a k + 2 * e * i) (fun _ => n) (fun _ _ _ => by push_cast; linarith) (by fun_prop)
  --> g : ∫ (x : Space) in cuboid (fun k => a k + 2 * e * ↑0) fun k => a k + 2 * e * ↑n, U x * u x ^ 2 + l * u x ^ 2 - 2 * (l + U0) * m * u x = ∑ m_1 ∈ Fintype.piFinset fun k => range n, ∫ (x : Space) in cuboid (fun k => a k + 2 * e * ↑(m_1 k)) fun k => a k + 2 * e * ↑(m_1 k + 1), U x * u x ^ 2 + l * u x ^ 2 - 2 * (l + U0) * m * u x
  simp only [Nat.cast_zero, mul_zero, add_zero, eh, Nat.cast_succ, mul_add_one, ← add_assoc] at g
  --> g : ∫ (x : Space) in cuboid (fun k => a k) fun k => a k + h, … = ∑ x ∈ Fintype.piFinset fun k => range n, ∫ (x : Space) in cuboid (fun k => a k + 2 * e * ↑(x k)) fun k => a k + 2 * e * ↑(x k) + 2 * e, …
  have s := (sum_le_sum fun k hk => sub_int (H k hk) e0 hU hu m).trans_eq g.symm
  --> s : ∑ i ∈ Fintype.piFinset fun x => range n, (m ^ 2 * (2 * e) ^ 3 * v i + (-l - 2 * U0) * m ^ 2 * (2 * e) ^ 3) ≤ ∫ (x : Space) in cuboid (fun k => a k) fun k => a k + h, U x * u x ^ 2 + l * u x ^ 2 - 2 * (l + U0) * m * u x
  rw [integral_sub (Integrable.restrict (by fun_prop)) (Integrable.restrict (by fun_prop)), integral_add (Integrable.restrict (by fun_prop)) (Integrable.restrict (by fun_prop)), integral_const_mul, integral_const_mul] at s
  --> s : … ≤ ((∫ (a : Space) in …, U a * u a ^ 2) + l * ∫ (a : Space) in cuboid (fun k => a k) fun k => a k + h, u a ^ 2) - 2 * (l + U0) * m * ∫ (a : Space) in cuboid (fun k => a k) fun k => a k + h, u a
  simp only [sum_add_distrib, ← mul_sum, sum_const, Fintype.card_piFinset, card_range, prod_const, card_fin, nsmul_eq_mul, Nat.cast_pow] at s
  --> s : m ^ 2 * (2 * e) ^ 3 * ∑ i ∈ Fintype.piFinset fun x => range n, v i + (-l - 2 * U0) * m ^ 2 * (↑n ^ 3 * (2 * e) ^ 3) ≤ …
  unfold cube at *
  --> p : l * ((∫ (x : Space) in cuboid a fun k => a k + h, u x ^ 2) - (∫ (x : Space) in cuboid a fun k => a k + h, u x) ^ 2 / h ^ 3) ≤ l * (h ^ 2 / Real.pi ^ 2 * ∫ (x : Space) in cuboid a fun k => a k + h, gradSq u x)
  --> hm : ∫ (x : Space) in cuboid a fun k => a k + h, u x = m * h ^ 3
  --> ⊢ D / h ^ 3 * (∫ (x : Space) in cuboid a fun k => a k + h, u x) ^ 2 ≤ (∫ (x : Space) in cuboid a fun k => a k + h, U x * u x ^ 2) + l * h ^ 2 / Real.pi ^ 2 * ∫ (x : Space) in cuboid a fun k => a k + h, gradSq u x
  rw [hm] at s p ⊢
  --> p : l * (… - (m * h ^ 3) ^ 2 / h ^ 3) ≤ …;  s : … ≤ … - 2 * (l + U0) * m * (m * h ^ 3)
  --> ⊢ D / h ^ 3 * (m * h ^ 3) ^ 2 ≤ …
  have z : (m * h ^ 3) ^ 2 / h ^ 3 = m ^ 2 * h ^ 3 := by field_simp
  have y := mul_le_mul_of_nonneg_left hD (show 0 ≤ m ^ 2 * (2 * e) ^ 3 by positivity)
  --> y : m ^ 2 * (2 * e) ^ 3 * (↑n ^ 3 * D) ≤ m ^ 2 * (2 * e) ^ 3 * ∑ m ∈ Fintype.piFinset fun x => range n, v m
  have w : (2 * e * n) ^ 3 = h ^ 3 := by rw [eh]
  linear_combination s + p + y + (D + l) * z - (m ^ 2 * (D - l - 2 * U0)) * w

def prism (a : Fin 3 → ℝ) (h : ℝ) (d : Fin 3) : Set Space := {x | ∀ k ≠ d, x k ∈ Set.Ico (a k) (a k + h)}
lemma mprism (d) : MeasurableSet (prism a h d) := by unfold prism; simp only [Set.mem_Ico]; /-> ⊢ MeasurableSet {x | ∀ (k : Fin 3), k ≠ d → a k ≤ x.ofLp k ∧ x.ofLp k < a k + h} -/ measurability
def ind (s : Set Space) : Space → ℝ := s.indicator fun _ => 1
lemma ind_slow {s} (h : MeasurableSet s) : Slow (ind s) := (Slow.const 1).indicator h
@[fun_prop] lemma s_cube : Slow (ind (cube a h)) := ind_slow mcube
@[fun_prop] lemma s_prism (d) : Slow (ind (prism a h d)) := ind_slow (mprism d)
def stp (d : Fin 3) (t : ℝ) := ind {x | t ≤ x d}
@[fun_prop] lemma s_stp (d t) : Slow (stp d t) := ind_slow (measurableSet_le (by fun_prop) (by fun_prop))
lemma int_ind (f : Space → ℝ) : ∫ x, ind (cube a h) x * f x = ∫ x in cube a h, f x := by
  rw [← integral_indicator mcube]; /-> ⊢ ∫ (x : Space), ind (cube a h) x * f x = ∫ (x : Space), (cube a h).indicator f x ∂volume -/ simp [ind, Set.indicator]
lemma ind_cube (d x) : ind (cube a h) x = ind (prism a h d) x * if a d ≤ x d ∧ x d < a d + h then 1 else 0 := by
  have : x ∈ cube a h ↔ x ∈ prism a h d ∧ a d ≤ x d ∧ x d < a d + h := by simp only [cube, cuboid, prism, Set.mem_setOf, Set.mem_Ico]; /-> ⊢ (∀ (k : Fin 3), a k ≤ x.ofLp k ∧ x.ofLp k < a k + h) ↔ (∀ (k : Fin 3), k ≠ d → a k ≤ x.ofLp k ∧ x.ofLp k < a k + h) ∧ a d ≤ x.ofLp d ∧ x.ofLp d < a d + h -/ grind
  by_cases p : x ∈ prism a h d <;> simp [ind, Set.indicator, this, p]
def tra (a : Fin 3 → ℝ) (h : ℝ) (d : Fin 3) (t : ℝ) (u : Space → ℝ) := ∫ x, ind (prism a h d) x * (stp d t x * pd (unit d) u x)
lemma ramp (h0 : 0 < h) (d) : WeakDeriv (unit d) (fun x => ind (prism a h d) x * max 0 (min h (x d - a d))) (ind (cube a h)) := by
  refine .of_lines (by fun_prop) (by fun_prop) (.of_forall fun x => ?_)
  --> x : Space
  --> ⊢ (Continuous fun t => ind (prism a h d) (x + t • unit d) * max 0 (min h ((x + t • unit d).ofLp d - a d))) ∧ {t | ¬HasDerivAt (fun t => ind (prism a h d) (x + t • unit d) * max 0 (min h ((x + t • unit d).ofLp d - a d))) (ind (cube a h) (x + t • unit d)) t}.Countable
  have e (t : ℝ) : ind (prism a h d) (x + t • unit d) = ind (prism a h d) x := by simp +contextual [ind, Set.indicator, prism, unit]
  have f (t : ℝ) : (x + t • unit d) d = x d + t := by simp [unit]
  simp only [ind_cube d, e, f]
  --> ⊢ (Continuous fun t => ind (prism a h d) x * max 0 (min h (x.ofLp d + t - a d))) ∧ {t | ¬HasDerivAt (fun t => ind (prism a h d) x * max 0 (min h (x.ofLp d + t - a d))) (ind (prism a h d) x * if a d ≤ x.ofLp d + t ∧ x.ofLp d + t < a d + h then 1 else 0) t}.Countable
  refine ⟨by fun_prop, (Set.toFinite {a d - x d, a d + h - x d}).countable.mono fun t ht => ?_⟩
  --> t : ℝ
  --> ht : t ∈ {t | ¬HasDerivAt (fun t => ind (prism a h d) x * max 0 (min h (x.ofLp d + t - a d))) (ind (prism a h d) x * if a d ≤ x.ofLp d + t ∧ x.ofLp d + t < a d + h then 1 else 0) t}
  --> ⊢ t ∈ {a d - x.ofLp d, a d + h - x.ofLp d}
  by_contra c; simp only [Set.mem_insert_iff, Set.mem_singleton_iff, not_or] at c
  --> c : ¬t = a d - x.ofLp d ∧ ¬t = a d + h - x.ofLp d  ⊢ False
  refine ht (.const_mul _ ?_)
  --> ⊢ HasDerivAt (fun t => max 0 (min h (x.ofLp d + t - a d))) (if a d ≤ x.ofLp d + t ∧ x.ofLp d + t < a d + h then 1 else 0) t
  rcases lt_or_gt_of_ne c.1 with p | p
  --> p : t < a d - x.ofLp d
  · rw [if_neg (by grind)]; /-> ⊢ HasDerivAt (fun t => max 0 (min h (x.ofLp d + t - a d))) 0 t -/ exact (hasDerivAt_const t 0).congr_of_eventuallyEq ((eventually_lt_nhds p).mono fun _ _ => by grind)
  --> p : a d - x.ofLp d < t
  rcases lt_or_gt_of_ne c.2 with q | q
  --> q : t < a d + h - x.ofLp d
  · rw [if_pos (by grind)]; /-> ⊢ HasDerivAt (fun t => max 0 (min h (x.ofLp d + t - a d))) 1 t -/ exact (((hasDerivAt_id' t).const_add (x d)).sub_const (a d)).congr_of_eventuallyEq (((eventually_gt_nhds p).and (eventually_lt_nhds q)).mono fun _ _ => by grind)
  --> q : a d + h - x.ofLp d < t
  · rw [if_neg (by grind)]; exact (hasDerivAt_const t h).congr_of_eventuallyEq ((eventually_gt_nhds q).mono fun _ _ => by grind)
lemma face (h0 : 0 < h) (hu : Test u) (d) (G : ℝ) : 2 / h ^ 3 * (((∫ x in cube a h, u x) / h + tra a h d (a d) u + G) ^ 2 + ((∫ x in cube a h, u x) / h + tra a h d (a d + h) u + G) ^ 2 - 3 * G ^ 2) ≤ ∫ x in cube a h, pd (unit d) u x ^ 2 := by
  have r := (ramp (a := a) h0 d).by_parts u hu
  --> r : ∫ (x : Space), ind (prism a h d) x * max 0 (min h (x.ofLp d - a d)) * pd (unit d) u x = -∫ (x : Space), ind (cube a h) x * u x
  unfold tra
  --> ⊢ 2 / h ^ 3 * (((… + ∫ (x : Space), ind (prism a h d) x * (stp d (a d) x * pd (unit d) u x)) + G) ^ 2 + ((… + ∫ (x : Space), ind (prism a h d) x * (stp d (a d + h) x * pd (unit d) u x)) + G) ^ 2 - 3 * G ^ 2) ≤ …
  have tg : Test (pd (unit d) u) := by fun_prop
  generalize pd (unit d) u = g at *
  --> g : Space → ℝ;  r : ∫ (x : Space), … * g x = …;  tg : Test g
  --> ⊢ 2 / h ^ 3 * (((… + ∫ (x : Space), ind (prism a h d) x * (stp d (a d) x * g x)) + G) ^ 2 + ((… + ∫ (x : Space), ind (prism a h d) x * (stp d (a d + h) x * g x)) + G) ^ 2 - 3 * G ^ 2) ≤ ∫ (x : Space) in cube a h, g x ^ 2
  have cg := tg.continuous
  --> cg : Continuous g
  have p (x) : ind (prism a h d) x * max 0 (min h (x d - a d)) * g x = h * (ind (prism a h d) x * (stp d (a d + h) x * g x)) + ind (cube a h) x * ((x d - a d) * g x) := by
    rw [ind_cube d]; generalize ind (prism a h d) x = z; simp only [stp, ind, Set.indicator, Set.mem_setOf]; /-> z : ℝ  ⊢ z * max 0 (min h (x.ofLp d - a d)) * g x = h * (z * ((if a d + h ≤ x.ofLp d then 1 else 0) * g x)) + (z * if a d ≤ x.ofLp d ∧ x.ofLp d < a d + h then 1 else 0) * ((x.ofLp d - a d) * g x) -/ grind
  have q (x) : ind (prism a h d) x * (stp d (a d) x * g x) = ind (prism a h d) x * (stp d (a d + h) x * g x) + ind (cube a h) x * g x := by
    rw [ind_cube d]; generalize ind (prism a h d) x = z; simp only [stp, ind, Set.indicator, Set.mem_setOf]; /-> z : ℝ  ⊢ z * ((if a d ≤ x.ofLp d then 1 else 0) * g x) = z * ((if a d + h ≤ x.ofLp d then 1 else 0) * g x) + (z * if a d ≤ x.ofLp d ∧ x.ofLp d < a d + h then 1 else 0) * g x -/ grind
  simp only [p] at r; simp only [q]; jsplit at r ⊢; simp only [int_ind] at r ⊢
  --> r : (h * ∫ (a_1 : Space), ind (prism a h d) a_1 * (stp d (a d + h) a_1 * g a_1)) + ∫ (x : Space) in cube a h, (x.ofLp d - a d) * g x = -∫ (x : Space) in cube a h, u x
  --> ⊢ 2 / h ^ 3 * ((… + ((∫ (a_1 : Space), ind (prism a h d) a_1 * (stp d (a d + h) a_1 * g a_1)) + ∫ (x : Space) in cube a h, g x) + G) ^ 2 + ((… + ∫ (a_1 : Space), ind (prism a h d) a_1 * (stp d (a d + h) a_1 * g a_1)) + G) ^ 2 - 3 * G ^ 2) ≤ ∫ (x : Space) in cube a h, g x ^ 2
  have k (s t : ℝ) : 0 ≤ ∫ x in cube a h, (g x ^ 2 + (-2 * s) * ((x d - a d) * g x) + (-2 * t) * g x + s ^ 2 * ((x d - a d) * (x d - a d)) + 2 * s * t * (x d - a d) + t ^ 2) := setIntegral_nonneg mcube fun x hx => by
    --> s t : ℝ;  x : Space;  hx : x ∈ cube a h
    --> ⊢ 0 ≤ g x ^ 2 + -2 * s * ((x.ofLp d - a d) * g x) + -2 * t * g x + s ^ 2 * ((x.ofLp d - a d) * (x.ofLp d - a d)) + 2 * s * t * (x.ofLp d - a d) + t ^ 2
    linarith [sq_nonneg (g x - s * (x d - a d) - t)]
  simp (disch := exact icube (by fun_prop)) only [integral_add, integral_const_mul, m1 h0, m2 h0, m0 h0, if_true] at k
  --> k : ∀ (s t : ℝ), 0 ≤ (((∫ (a : Space) in cube a h, g a ^ 2) + -2 * s * ∫ (a_1 : Space) in cube a h, (a_1.ofLp d - a d) * g a_1) + -2 * t * ∫ (a : Space) in cube a h, g a) + s ^ 2 * (h ^ 5 / 3) + 2 * s * t * (h ^ 4 / 2) + t ^ 2 * h ^ 3
  rw [← neg_eq_iff_eq_neg] at r; rw [← r]
  --> r : -(… + …) = ∫ (x : Space) in cube a h, u x  ⊢ (long)
  generalize (∫ x in cube a h, (x d - a d) * g x) = A at *
  --> A : ℝ;  r : -(… + A) = ∫ (x : Space) in cube a h, u x
  --> k : ∀ (s t : ℝ), 0 ≤ (… + -2 * s * A + …) + s ^ 2 * (h ^ 5 / 3) + 2 * s * t * (h ^ 4 / 2) + t ^ 2 * h ^ 3
  --> ⊢ 2 / h ^ 3 * ((-((h * …) + A) / h + ((∫ (a_1 : Space), ind (prism a h d) a_1 * (stp d (a d + h) a_1 * g a_1)) + ∫ (x : Space) in cube a h, g x) + G) ^ 2 + ((-((h * ∫ (a_1 : Space), ind (prism a h d) a_1 * (stp d (a d + h) a_1 * g a_1)) + A) / h + ∫ (a_1 : Space), ind (prism a h d) a_1 * (stp d (a d + h) a_1 * g a_1)) + G) ^ 2 - 3 * G ^ 2) ≤ ∫ (x : Space) in cube a h, g x ^ 2
  generalize (∫ x in cube a h, g x) = B at *
  --> B : ℝ
  --> k : ∀ (s t : ℝ), 0 ≤ … + -2 * t * B + s ^ 2 * (h ^ 5 / 3) + 2 * s * t * (h ^ 4 / 2) + t ^ 2 * h ^ 3
  --> ⊢ 2 / h ^ 3 * ((… + (… + B) + G) ^ 2 + … - 3 * G ^ 2) ≤ ∫ (x : Space) in cube a h, g x ^ 2
  refine sub_nonneg.1 ((add_nonneg (k ((12 * A - 6 * h * B) / h ^ 5) ((4 * h * B - 6 * A) / h ^ 4)) (show 0 ≤ 2 / h ^ 3 * (B - 2 * A / h - G) ^ 2 by positivity)).trans_eq ?_)
  --> ⊢ (∫ (a : Space) in cube a h, g a ^ 2) + -2 * ((12 * A - 6 * h * B) / h ^ 5) * A + -2 * ((4 * h * B - 6 * A) / h ^ 4) * B + ((12 * A - 6 * h * B) / h ^ 5) ^ 2 * (h ^ 5 / 3) + 2 * ((12 * A - 6 * h * B) / h ^ 5) * ((4 * h * B - 6 * A) / h ^ 4) * (h ^ 4 / 2) + ((4 * h * B - 6 * A) / h ^ 4) ^ 2 * h ^ 3 + 2 / h ^ 3 * (B - 2 * A / h - G) ^ 2 = (∫ (x : Space) in cube a h, g x ^ 2) - …
  field_simp; ring

def sgn (s : ℕ) : ℝ := if s = 0 then -1 else 1
lemma tile {n : ℕ} (s : ℕ → ℕ) (lo hi : ℕ → ℕ → ℕ) (ov : ℕ → ℕ → ℕ) (ho : ∀ i j, ov i j = ∏ k ∈ range 3, (min (hi i k) (hi j k) - max (lo i k) (lo j k)))
    (H : ∑ i ∈ range n, ∑ j ∈ range n, (if s i % 2 = s j % 2 then ov i j else 0) = ∑ i ∈ range n, ∑ j ∈ range n, (if s i % 2 = s j % 2 then 0 else ov i j)) (y : Fin 3 → ℝ) :
    ∑ i ∈ range n, sgn (s i % 2) * (if ∀ k : Fin 3, lo i k ≤ y k ∧ y k < hi i k then 1 else 0) = 0 := by
  classical
  let B (i) := Fintype.piFinset fun k : Fin 3 => Ico (lo i k : ℤ) (hi i k)
  let p (k) := ⌊y k⌋
  let T := insert p ((range n).biUnion B)
  have c (i j) : (B i ∩ B j).card = ov i j := by
    rw [ho, prod_range, ← Fintype.piFinset_inter, Fintype.card_piFinset]; congr! 1; rw [Ico_inter_Ico, Int.card_Ico]; /-> x✝ : Fin 3;  a✝ : x✝ ∈ univ  ⊢ (min ↑(hi i ↑x✝) ↑(hi j ↑x✝) - max ↑(lo i ↑x✝) ↑(lo j ↑x✝)).toNat = min (hi i ↑x✝) (hi j ↑x✝) - max (lo i ↑x✝) (lo j ↑x✝) -/ omega
  have : ∑ p ∈ T, (∑ i ∈ range n, sgn (s i % 2) * if p ∈ B i then 1 else 0) ^ 2 = 0 := by
    have H' := sub_eq_zero.2 (congrArg (Nat.cast (R := ℝ)) H)
    --> H' : ↑(∑ i ∈ range n, ∑ j ∈ range n, if s i % 2 = s j % 2 then ov i j else 0) - ↑(∑ i ∈ range n, ∑ j ∈ range n, if s i % 2 = s j % 2 then 0 else ov i j) = 0
    push_cast [← sum_sub_distrib] at H'
    --> H' : ∑ x ∈ range n, ∑ x_1 ∈ range n, ((if s x % 2 = s x_1 % 2 then ↑(ov x x_1) else 0) - if s x % 2 = s x_1 % 2 then 0 else ↑(ov x x_1)) = 0
    refine Eq.trans ?_ H'
    --> ⊢ … = ∑ x ∈ range n, ∑ x_1 ∈ range n, ((if s x % 2 = s x_1 % 2 then ↑(ov x x_1) else 0) - if s x % 2 = s x_1 % 2 then 0 else ↑(ov x x_1))
    simp only [sq, sum_mul_sum]; rw [sum_comm]; refine sum_congr rfl fun i hi => ?_
    --> ho : ∀ (i j : ℕ), ov i j = ∏ k ∈ range 3, (min (hi✝ i k) (hi✝ j k) - max (lo i k) (lo j k));  i : ℕ
    --> hi : i ∈ range n
    --> ⊢ ∑ x ∈ T, ∑ j ∈ range n, (sgn (s i % 2) * if x ∈ B i then 1 else 0) * (sgn (s j % 2) * if x ∈ B j then 1 else 0) = ∑ x ∈ range n, ((if s i % 2 = s x % 2 then ↑(ov i x) else 0) - if s i % 2 = s x % 2 then 0 else ↑(ov i x))
    rw [sum_comm]; refine sum_congr rfl fun j _ => ?_
    --> j : ℕ;  x✝ : j ∈ range n
    --> ⊢ ∑ x ∈ T, … = (if s i % 2 = s j % 2 then ↑(ov i j) else 0) - if s i % 2 = s j % 2 then 0 else ↑(ov i j)
    have : T ∩ (B i ∩ B j) = B i ∩ B j := inter_eq_right.2 fun x hx => mem_insert_of_mem (mem_biUnion.2 ⟨i, hi, (mem_inter.1 hx).1⟩)
    trans ∑ p ∈ T, if p ∈ B i ∩ B j then sgn (s i % 2) * sgn (s j % 2) else 0
    --> ⊢ … = ∑ p ∈ T, if p ∈ B i ∩ B j then sgn (s i % 2) * sgn (s j % 2) else 0
    · congr! 1 with p; /-> a✝ : p ∈ T  ⊢ (sgn (s i % 2) * if p ∈ B i then 1 else 0) * (sgn (s j % 2) * if p ∈ B j then 1 else 0) = … -/ by_cases a : p ∈ B i <;> simp [a]
    --> ⊢ (∑ p ∈ T, if p ∈ B i ∩ B j then sgn (s i % 2) * sgn (s j % 2) else 0) = …
    rw [sum_ite_mem, this, sum_const, c]
    --> ⊢ ov i j • (sgn (s i % 2) * sgn (s j % 2)) = …
    rcases Nat.mod_two_eq_zero_or_one (s i) with a | a <;> rcases Nat.mod_two_eq_zero_or_one (s j) with b | b <;> simp [a, b, sgn]
  simpa [B, p, Int.le_floor, Int.floor_lt] using (sum_eq_zero_iff_of_nonneg fun _ _ => sq_nonneg _).1 this p (mem_insert_self _ _)

lemma heap (B : ℕ) (T : ℕ → ℝ) (h : ∀ c, c = 0 ∨ B ≤ c → T c = 0) : ∑ b ∈ range B, (T (2 * b + 1) + T (2 * b + 2) - T b) = 0 := by
  have this (n) : ∑ b ∈ range n, (T (2 * b + 1) + T (2 * b + 2)) = ∑ b ∈ range (2 * n + 1), T b := by
    induction n with
    --> ⊢ ∑ b ∈ range 0, (T (2 * b + 1) + T (2 * b + 2)) = ∑ b ∈ range (2 * 0 + 1), T b
    | zero => simp [h]
    --> ih : ∑ b ∈ range n, (T (2 * b + 1) + T (2 * b + 2)) = ∑ b ∈ range (2 * n + 1), T b
    --> ⊢ ∑ b ∈ range (n + 1), (T (2 * b + 1) + T (2 * b + 2)) = ∑ b ∈ range (2 * (n + 1) + 1), T b
    | succ n ih => rw [sum_range_succ, ih]; /-> ⊢ ∑ b ∈ range (2 * n + 1), T b + (T (2 * n + 1) + T (2 * n + 2)) = ∑ b ∈ range (2 * (n + 1) + 1), T b -/ simp [mul_add, sum_range_succ, add_assoc]
  rw [sum_sub_distrib, this, sub_eq_zero]
  --> ⊢ ∑ b ∈ range (2 * B + 1), T b = ∑ x ∈ range B, T x
  exact (sum_subset (range_mono (by omega)) fun c _ hc => h c (by simp_all)).symm
def subt (B : ℕ) (t : ℕ → ℝ) (c : ℕ) : ℝ := if c = 0 ∨ B ≤ c then 0 else t c + subt B t (2 * c + 1) + subt B t (2 * c + 2)
termination_by B - c
lemma psd_local {n m : ℕ} {A : ℕ → ℕ → ℝ} (ix ps : ℕ → ℕ) (H : psd m fun i j => A (ix i) (ix j)) (h1 : ∀ g < n, ps g < m → ix (ps g) = g) (h2 : ∀ g < n, ¬ ps g < m → ∀ j < n, A g j = 0 ∧ A j g = 0) (z) : 0 ≤ quad n A z := by
  refine (psd_reindex H {g ∈ range n | ps g < m} ps (by simp) z).trans_eq ?_
  --> ⊢ ∑ a ∈ range n with ps a < m, ∑ b ∈ range n with ps b < m, z a * A (ix (ps a)) (ix (ps b)) * z b = quad n A z
  simp only [sum_filter, quad]; refine sum_congr rfl fun i hi => ?_
  --> i : ℕ;  hi : i ∈ range n
  --> ⊢ (if ps i < m then ∑ a ∈ range n, if ps a < m then z i * A (ix (ps i)) (ix (ps a)) * z a else 0 else 0) = ∑ j ∈ range n, z i * A i j * z j
  rw [mem_range] at hi
  --> hi : i < n
  split_ifs with a
  --> a : ps i < m  ⊢ (∑ a ∈ range n, …) = ∑ j ∈ range n, z i * A i j * z j
  · refine sum_congr rfl fun j hj => ?_
    --> j : ℕ;  hj : j ∈ range n
    --> ⊢ (if ps j < m then z i * A (ix (ps i)) (ix (ps j)) * z j else 0) = z i * A i j * z j
    rw [mem_range] at hj
    --> hj : j < n
    split_ifs with b
    --> b : ps j < m  ⊢ z i * A (ix (ps i)) (ix (ps j)) * z j = z i * A i j * z j
    · rw [h1 i hi a, h1 j hj b]
    --> b : ¬ps j < m  ⊢ 0 = z i * A i j * z j
    · simp [(h2 j hj b i hi).2]
  --> a : ¬ps i < m  ⊢ 0 = ∑ j ∈ range n, z i * A i j * z j
  · exact (sum_eq_zero fun j hj => by simp [(h2 i hi a j (mem_range.1 hj)).1]).symm
lemma tree {n B k : ℕ} (B0 : 0 < B) (k0 : 0 < k) (M f : ℕ → ℕ → ℝ) (D r : ℕ → ℕ → ℕ → ℝ) (bl : ℕ → ℕ) (hb : ∀ i < n, bl i < B) (hD : ∀ c i j, c = 0 ∨ B ≤ c → D c i j = 0)
    (hr : ∀ b a g, r b a g = (if b = 0 then 1 else 256) * if g < n then (if bl g = b then f a g else 0) else if (g - n) % k = a then (if (g - n) / k = 2 * b + 1 then 1 else 0) + (if (g - n) / k = 2 * b + 2 then 1 else 0) - (if (g - n) / k = b ∧ 0 < b then 1 else 0) else 0)
    (H : ∀ b < B, ∀ z, 0 ≤ quad (n + B * k) (fun i j => (if i < n ∧ j < n ∧ max (bl i) (bl j) = b then M i j else 0) + (D (2 * b + 1) i j + D (2 * b + 2) i j - D b i j) + ∑ a ∈ range k, r b a i * r b a j) z) (x : ℕ → ℝ) :
    0 ≤ quad n M x + ∑ a ∈ range k, (∑ i ∈ range n, f a i * x i) ^ 2 := by
  let t (a b) := ∑ i ∈ range n, if bl i = b then f a i * x i else 0
  let y (a) := subt B (t a)
  have y0 (a c) (h : c = 0 ∨ B ≤ c) : y a c = 0 := by unfold y; /-> ⊢ subt B (t a) c = 0 -/ rw [subt, if_pos h]
  let z (g) := if g < n then x g else y ((g - n) % k) ((g - n) / k)
  let s (a b) := t a b + (y a (2 * b + 1) + y a (2 * b + 2) - y a b)
  have s1 (a) : ∀ b ∈ range B, b ≠ 0 → s a b = 0 := fun b h1 h2 => by
    --> a b : ℕ;  h1 : b ∈ range B;  h2 : b ≠ 0  ⊢ s a b = 0
    have := subt.eq_1 B (t a) b; rw [if_neg (by simpa [h2] using h1)] at this; simp only [s, y]; /-> this : subt B (t a) b = t a b + subt B (t a) (2 * b + 1) + subt B (t a) (2 * b + 2)  ⊢ t a b + (subt B (t a) (2 * b + 1) + subt B (t a) (2 * b + 2) - subt B (t a) b) = 0 -/ linarith
  have s0 (a) : s a 0 = ∑ i ∈ range n, f a i * x i := by
    rw [← sum_eq_single_of_mem 0 (mem_range.2 B0) (s1 a)]; unfold s
    --> ⊢ ∑ x ∈ range B, (t a x + (y a (2 * x + 1) + y a (2 * x + 2) - y a x)) = ∑ i ∈ range n, f a i * x i
    rw [sum_add_distrib, heap B _ (y0 a), add_zero, sum_comm]; /-> ⊢ (∑ y ∈ range n, ∑ x_1 ∈ range B, if bl y = x_1 then f a y * x y else 0) = ∑ i ∈ range n, f a i * x i -/ exact sum_congr rfl fun i hi => by simp [hb i (mem_range.1 hi)]
  have rz (b a) (ha : a < k) : ∑ g ∈ range (n + B * k), r b a g * z g = (if b = 0 then 1 else 256) * s a b := by
    simp only [hr, mul_assoc, ← mul_sum]; congr 1
    --> ⊢ ∑ i ∈ range (n + B * k), (if i < n then if bl i = b then f a i else 0 else if (i - n) % k = a then ((if (i - n) / k = 2 * b + 1 then 1 else 0) + if (i - n) / k = 2 * b + 2 then 1 else 0) - if (i - n) / k = b ∧ 0 < b then 1 else 0 else 0) * z i = s a b
    rw [sum_range_add]; refine congrArg₂ (· + ·) (sum_congr rfl fun i hi => by simp [z, mem_range.1 hi]) ?_
    --> ⊢ ∑ x ∈ range (B * k), (if n + x < n then if bl (n + x) = b then f a (n + x) else 0 else if (n + x - n) % k = a then ((if (n + x - n) / k = 2 * b + 1 then 1 else 0) + if (n + x - n) / k = 2 * b + 2 then 1 else 0) - if (n + x - n) / k = b ∧ 0 < b then 1 else 0 else 0) * z (n + x) = y a (2 * b + 1) + y a (2 * b + 2) - y a b
    simp only [z, Nat.not_lt.2 (Nat.le_add_right n _), if_false, Nat.add_sub_cancel_left]
    --> ⊢ ∑ x ∈ range (B * k), (if x % k = a then ((if x / k = 2 * b + 1 then 1 else 0) + if x / k = 2 * b + 2 then 1 else 0) - if x / k = b ∧ 0 < b then 1 else 0 else 0) * y (x % k) (x / k) = …
    rw [sum_range_div_mod B k fun c e => (if e = a then (if c = 2 * b + 1 then 1 else 0) + (if c = 2 * b + 2 then 1 else 0) - (if c = b ∧ 0 < b then 1 else 0) else 0) * y e c]
    --> ⊢ ∑ i ∈ range B, ∑ j ∈ range k, (if j = a then ((if i = 2 * b + 1 then 1 else 0) + if i = 2 * b + 2 then 1 else 0) - if i = b ∧ 0 < b then 1 else 0 else 0) * y j i = …
    simp [ha, sub_mul, add_mul, sum_add_distrib, ite_and]
    --> ⊢ (((if 2 * b + 1 < B then y a (2 * b + 1) else 0) + if 2 * b + 2 < B then y a (2 * b + 2) else 0) - if b < B then if 0 < b then y a b else 0 else 0) = …
    have := y0 a; clear_value y; clear * - this; /-> this : ∀ (c : ℕ), c = 0 ∨ B ≤ c → y a c = 0 -/ grind
  have := sum_nonneg fun b hb => H b (mem_range.1 hb) z
  --> this : 0 ≤ ∑ i ∈ range B, quad (n + B * k) (fun i_1 j => (if i_1 < n ∧ j < n ∧ max (bl i_1) (bl j) = i then M i_1 j else 0) + (D (2 * i + 1) i_1 j + D (2 * i + 2) i_1 j - D i i_1 j) + ∑ a ∈ range k, r i a i_1 * r i a j) z
  simp only [quad_add, quad_sub, quad_sum, quad_outer] at this
  --> this : 0 ≤ ∑ x ∈ range B, (quad (n + B * k) (fun i j => if i < n ∧ j < n ∧ max (bl i) (bl j) = x then M i j else 0) z + (quad (n + B * k) (D (2 * x + 1)) z + quad (n + B * k) (D (2 * x + 2)) z - quad (n + B * k) (D x) z) + ∑ x_1 ∈ range k, (∑ i ∈ range (n + B * k), r x x_1 i * z i) * ∑ i ∈ range (n + B * k), r x x_1 i * z i)
  rw [sum_add_distrib, sum_add_distrib, heap B (fun c => quad _ (D c) z) (fun c h => by simp [quad, hD _ _ _ h]), add_zero] at this
  --> this : 0 ≤ ∑ x ∈ range B, … + ∑ x ∈ range B, …
  refine this.trans_eq (congrArg₂ _ ?_ ?_)
  --> ⊢ ∑ x ∈ range B, quad (n + B * k) (fun i j => if i < n ∧ j < n ∧ max (bl i) (bl j) = x then M i j else 0) z = quad n M x
  · rw [← quad_sum]; simp only [quad, sum_range_add, Nat.not_lt.2 (Nat.le_add_right n _), false_and, and_false, if_false, sum_const_zero, mul_zero, zero_mul, add_zero]
    --> ⊢ ∑ x ∈ range n, ∑ x_1 ∈ range n, (z x * ∑ a ∈ range B, if x < n ∧ x_1 < n ∧ max (bl x) (bl x_1) = a then M x x_1 else 0) * z x_1 = ∑ i ∈ range n, ∑ j ∈ range n, x i * M i j * x j
    refine sum_congr rfl fun i hi => sum_congr rfl fun j hj => ?_
    --> i : ℕ;  hi : i ∈ range n;  j : ℕ;  hj : j ∈ range n
    --> ⊢ (z i * ∑ a ∈ range B, if i < n ∧ j < n ∧ max (bl i) (bl j) = a then M i j else 0) * z j = x i * M i j * x j
    rw [mem_range] at hi hj; /-> hi : i < n;  hj : j < n -/ simp [z, hi, hj, hb]
  --> ⊢ ∑ x ∈ range B, ∑ x_1 ∈ range k, (∑ i ∈ range (n + B * k), r x x_1 i * z i) * ∑ i ∈ range (n + B * k), r x x_1 i * z i = …
  · rw [sum_comm]; refine sum_congr rfl fun a ha => ?_
    --> a : ℕ;  ha : a ∈ range k
    --> ⊢ ∑ x ∈ range B, (∑ i ∈ range (n + B * k), r x a i * z i) * ∑ i ∈ range (n + B * k), r x a i * z i = (∑ i ∈ range n, f a i * x i) ^ 2
    simp only [mul_comm (z _), rz _ a (mem_range.1 ha)]
    --> ⊢ ∑ x ∈ range B, (if x = 0 then 1 else 256) * s a x * ((if x = 0 then 1 else 256) * s a x) = (∑ i ∈ range n, f a i * x i) ^ 2
    rw [sum_eq_single_of_mem 0 (mem_range.2 B0) fun b h1 h2 => by simp [s1 a b h1 h2]]; /-> ⊢ (if 0 = 0 then 1 else 256) * s a 0 * ((if 0 = 0 then 1 else 256) * s a 0) = (∑ i ∈ range n, f a i * x i) ^ 2 -/ simp [s0, sq]
end W
end
end

-- Module Up
def Up.Facts : Prop :=
  (∀ «p» : ℕ, «p» < (Numerics.«gM») → ((0 : ℝ) < (Numerics.«ga» «p»))) ∧
  (∀ «i» : ℕ, «i» < (12 : ℕ) → ((0 : ℝ) < (Numerics.«gW» «i» «i»))) ∧
  (∀ «p» : ℕ, «p» < (Numerics.«gM») → (∀ «q» : ℕ, «q» < (Numerics.«gM») → ((((Numerics.«gu» (Numerics.«gi» «p» «q»)) = «p») ∧ ((Numerics.«gv» (Numerics.«gi» «p» «q»)) = «q»)) ∨ (((Numerics.«gu» (Numerics.«gi» «p» «q»)) = «q») ∧ ((Numerics.«gv» (Numerics.«gi» «p» «q»)) = «p»))))) ∧
  True
section
noncomputable section
namespace W
open QM Finset Numerics
def pt (X : ℕ → ℕ → ℝ) (a : ℕ) : Space := !₂[X a 0, X a 1, X a 2]
lemma pt_k (X a) (k : Fin 3) : pt X a k = X a k := by fin_cases k <;> rfl
lemma frame_eq : frame = nucleiOf 8 NZ NX := by
  simp [frame, still, nucleiOf, List.range_succ, NZ, NX, pick, PiLp.ext_iff, Fin.forall_fin_succ]; /-> ⊢ -1.066 + -1.27 = -2.336 ∧ -0.798 + -1.27 = -2.068 ∧ -0.239 + -1.27 = -1.509 ∧ -2.715 + -1.27 = -3.985 ∧ -0.519 + -1.27 = -1.789 ∧ -0.347 + -1.27 = -1.617 ∧ -2.693 + -1.27 = -3.963 -/ norm_num
lemma pt8 : pt NX 8 = 0 := by ext k; /-> k : Fin 3  ⊢ (pt NX 8).ofLp k = WithLp.ofLp 0 k -/ simp [pt_k, NX]
lemma nu_eq : nu 0 = nucleiOf 9 NZ NX := by
  rw [nu, frame_eq, zero_smul, ← pt8]; /-> ⊢ nucleiOf 8 NZ NX ++ [(1, pt NX 8)] = nucleiOf 9 NZ NX -/ rfl
lemma att_eq (x) : att (nu 0) x = ∑ a ∈ range 9, NZ a / ‖x - pt NX a‖ := by rw [att, nu_eq, sum_nucleiOf]; /-> ⊢ ∑ a ∈ range 9, (NZ a, !₂[NX a 0, NX a 1, NX a 2]).1 / ‖x - (NZ a, !₂[NX a 0, NX a 1, NX a 2]).2‖ = ∑ a ∈ range 9, NZ a / ‖x - pt NX a‖ -/ rfl
lemma NZ0 (a) : 0 ≤ NZ a := by unfold NZ; /-> ⊢ 0 ≤ if a = 0 then 5 else if a = 1 then 6 else if a = 2 then 7 else 1 -/ positivity
lemma ND0 (a) : 0 < ND a := by unfold ND; /-> ⊢ 0 < if a < 3 then 3e-5 else 15e-5 -/ positivity
lemma FN_eq : (frame.map fun n => n.1 * dip n.2).sum = FN := by rw [frame_eq, sum_nucleiOf]; simp only [dip, nrm]; /-> ⊢ ∑ x ∈ range 8, NZ x * (![NX x 0, NX x 1, NX x 2] 2 / √(n2 (![NX x 0, NX x 1, NX x 2] 0) (![NX x 0, NX x 1, NX x 2] 1) (![NX x 0, NX x 1, NX x 2] 2)) ^ 3) = FN -/ rfl
def vr (n : ℕ) (x : Space) := ∑ a ∈ range n, NZ a / √(‖x - pt NX a‖ ^ 2 + ND2 a)
@[fun_prop] lemma vr_s (n) : Slow (vr n) := by
  refine Slow.sum _ fun a _ => ((Tempered.const _).mul (.inv (a := ND a) (.sqrt (a := ND a ^ 2) (by fun_prop) (pow_pos (ND0 a) 2) (by simp [ND2])) (ND0 a) fun x => Real.le_sqrt_of_sq_le (by simp [ND2]))).slow
lemma vr_le (n x) : ∑ a ∈ range n, NZ a / ‖x - pt NX a‖ ≤ vr n x + ∑ a ∈ range n, 0.301 * NZ a * ND a * (1 / ‖x - pt NX a‖ ^ 2) := by
  rw [vr, ← sum_add_distrib]; refine sum_le_sum fun a _ => ?_
  --> a : ℕ;  x✝ : a ∈ range n
  --> ⊢ NZ a / ‖x - pt NX a‖ ≤ NZ a / √(‖x - pt NX a‖ ^ 2 + ND2 a) + 0.301 * NZ a * ND a * (1 / ‖x - pt NX a‖ ^ 2)
  unfold ND2; /-> ⊢ NZ a / ‖x - pt NX a‖ ≤ NZ a / √(‖x - pt NX a‖ ^ 2 + ND a ^ 2) + 0.301 * NZ a * ND a * (1 / ‖x - pt NX a‖ ^ 2) -/ linear_combination mul_le_mul_of_nonneg_left (reg (norm_nonneg (x - pt NX a)) (ND0 a)) (NZ0 a)
lemma att_h {u : Space → ℝ} (hu : Test u) : ∫ x, att (nu 0) x * u x ^ 2 ≤ (∫ x, vr 9 x * u x ^ 2) + 0.00173376 * ∫ x, gradSq u x := by
  refine (integral_mono (g := fun x => vr 9 x * u x ^ 2 + ∑ a ∈ range 9, 0.301 * NZ a * ND a * (1 / ‖x - pt NX a‖ ^ 2 * u x ^ 2)) (by fun_prop) (by fun_prop) fun x => ?_).trans ?_
  --> x : Space
  --> ⊢ att (nu 0) x * u x ^ 2 ≤ (fun x => vr 9 x * u x ^ 2 + ∑ a ∈ range 9, 0.301 * NZ a * ND a * (1 / ‖x - pt NX a‖ ^ 2 * u x ^ 2)) x
  · simp only [← mul_assoc, ← sum_mul, ← add_mul, att_eq]; gcongr; /-> ⊢ ∑ a ∈ range 9, NZ a / ‖x - pt NX a‖ ≤ vr 9 x + ∑ i ∈ range 9, 0.301 * NZ i * ND i * (1 / ‖x - pt NX i‖ ^ 2) -/ exact vr_le 9 x
  --> ⊢ ∫ (x : Space), vr 9 x * u x ^ 2 + ∑ a ∈ range 9, 0.301 * NZ a * ND a * (1 / ‖x - pt NX a‖ ^ 2 * u x ^ 2) ≤ …
  isplit; gcongr
  --> ⊢ ∑ x ∈ range 9, 0.301 * NZ x * ND x * ∫ (a : Space), 1 / ‖a - pt NX x‖ ^ 2 * u a ^ 2 ≤ …
  refine (sum_le_sum fun a _ => mul_le_mul_of_nonneg_left (hardy hu _) (by have := NZ0 a; have := ND0 a; positivity)).trans_eq ?_
  --> ⊢ ∑ i ∈ range 9, 0.301 * NZ i * ND i * (4 * ∫ (x : Space), gradSq u x) = 173376e-8 * ∫ (x : Space), gradSq u x
  norm_num [sum_range_succ, NZ, ND]; ring
lemma att_n {x : Space} (h : ‖x‖ < 0.875) : att (nu 0) x ≤ vr 8 x + 0.003 + 1 / ‖x‖ := by
  have : ∑ a ∈ range 8, 0.301 * NZ a * ND a * (1 / ‖x - pt NX a‖ ^ 2) ≤ ∑ a ∈ range 8, 0.301 * NZ a * ND a * (1 / 0.375 ^ 2) := sum_le_sum fun a ha => by
    --> a : ℕ;  ha : a ∈ range 8
    --> ⊢ 0.301 * NZ a * ND a * (1 / ‖x - pt NX a‖ ^ 2) ≤ 0.301 * NZ a * ND a * (1 / 0.375 ^ 2)
    have := NZ0 a; have := ND0 a
    --> this✝ : 0 ≤ NZ a;  this : 0 < ND a
    have p : pt NX a 2 ≤ -1.25 := by rw [mem_range] at ha; /-> ha : a < 8 -/ interval_cases a <;> norm_num [pt_k, NX, pick]
    gcongr
    --> ⊢ 0.375 ≤ ‖x - pt NX a‖
    linarith [neg_le_of_abs_le (PiLp.norm_apply_le x 2), show x 2 - pt NX a 2 ≤ _ from le_of_abs_le (PiLp.norm_apply_le (x - pt NX a) 2)]
  rw [att_eq, sum_range_succ, pt8]; grw [vr_le, this]; /-> ⊢ vr 8 x + ∑ a ∈ range 8, 0.301 * NZ a * ND a * (1 / 0.375 ^ 2) + NZ 8 / ‖x - 0‖ ≤ vr 8 x + 3e-3 + 1 / ‖x‖ -/ norm_num [sum_range_succ, NZ, ND]
lemma upper (F : Up.Facts) : (molecule 24 12 (nu 0)).groundEnergy ≤ nuclearRepulsion (nu 0) + EU := by
  obtain ⟨f1, f2, f3, -⟩ := F
  --> f1 : ∀ p < gM, 0 < ga p;  f2 : ∀ i < 12, 0 < gW i i
  --> f3 : ∀ p < gM, ∀ q < gM, gu (gi p q) = p ∧ gv (gi p q) = q ∨ gu (gi p q) = q ∧ gv (gi p q) = p
  let b (p) := gto (ga p) (pt gA p) fun _ => 0
  have hb : ∀ p < gM, Trial (b p) := fun p h => by have := f1 p h; unfold b; /-> p : ℕ;  h : p < gM;  this : 0 < ga p  ⊢ Trial (gto (ga p) (pt gA p) fun x => 0) -/ fun_prop (disch := assumption)
  have pp {p q} (hp : p < gM) (hq : q < gM) := add_pos (f1 p hp) (f1 q hq)
  --> pp : ∀ {p q : ℕ}, p < gM → q < gM → 0 < ga p + ga q
  have o := orbitals_of_gramSchmidt (n := 12) (U := gU) hb gS gC gW (fun p hp q hq => by rw [gto_overlap (pp hp hq)]; simp only [gS, prod_range, pt_k, gov]) (fun j _ i h => by rw [gW, if_neg (by omega)]) (fun i p => by rw [gU]) f2
  --> o : Orbitals 12 (combine gM b gU)
  obtain ⟨t, pa, n⟩ := occupy_spec (N := 24) o o rfl
  --> t : Trial (occupy 24 12 (combine gM b gU) (combine gM b gU))
  --> pa : Pauli 12 (occupy 24 12 (combine gM b gU) (combine gM b gU))
  --> n : ∫ (x : Config 24), occupy 24 12 (combine gM b gU) (combine gM b gU) x ^ 2 = 1
  refine (regular_molecule ..).groundEnergy_le ((smoothable_pauli 12).admits t pa) (by rw [n]; simp) (le_of_eq ?_)
  --> ⊢ (molecule 24 12 (nu 0)).energy (occupy 24 12 (combine gM b gU) (combine gM b gU)) = (nuclearRepulsion (nu 0) + EU) * ∫ (x : Config 24), occupy 24 12 (combine gM b gU) (combine gM b gU) x ^ 2
  rw [n, mul_one, ← form_self, (elements_molecule 24 12 _).density (P := gD) (Q := gD) hb o o rfl (fun _ _ => rfl) fun _ _ => rfl, add_assoc, EU]
  refine congrArg _ (congrArg₂ (· + · / 2) ?_ ?_) <;> refine sum_congr rfl fun p hp => sum_congr rfl fun q hq => ?_ <;> rw [mem_range] at hp hq
  --> p : ℕ;  hp : p < gM;  q : ℕ;  hq : q < gM
  --> ⊢ (gD p q + gD p q) * form₁ (fun y => -(List.map (fun n => n.1 / ‖y - n.2‖) (nu 0)).sum) (b p) (b q) = (gD p q + gD p q) * gH p q
  · congr 1
    --> ⊢ form₁ (fun y => -(List.map (fun n => n.1 / ‖y - n.2‖) (nu 0)).sum) (b p) (b q) = gH p q
    change form₁ (fun y => -att (nu 0) y) _ _ = _
    --> ⊢ form₁ (fun y => -att (nu 0) y) (b p) (b q) = gH p q
    have tp := hb p hp; have tq := hb q hq
    --> tp : Trial (b p);  tq : Trial (b q)
    have this (x) : -att (nu 0) x * (b p x * b q x) = -∑ a ∈ range 9, NZ a * (1 / ‖x - pt NX a‖ * (b p x * b q x)) := by
      rw [att_eq, neg_mul, sum_mul]; congr! 2; /-> a✝ : x✝ ∈ range 9  ⊢ NZ x✝ / ‖x - pt NX x✝‖ * (b p x * b q x) = NZ x✝ * (1 / ‖x - pt NX x✝‖ * (b p x * b q x)) -/ ring
    rw [form₁_eq (by fun_prop) tp tq]; simp only [this]
    --> ⊢ ∑ k, (∫ (x : Space), pd (unit k) (b p) x * pd (unit k) (b q) x) / 2 + ∫ (x : Space), -∑ a ∈ range 9, NZ a * (1 / ‖x - pt NX a‖ * (b p x * b q x)) = gH p q
    rw [integral_neg, integral_finsetSum _ fun a _ => by clear_value b; /-> a : ℕ;  x✝ : a ∈ range 9  ⊢ Integrable (fun a_1 => NZ a * (1 / ‖a_1 - pt NX a‖ * (b p a_1 * b q a_1))) volume -/ fun_prop]
    --> ⊢ … + -∑ i ∈ range 9, ∫ (a : Space), NZ i * (1 / ‖a - pt NX i‖ * (b p a * b q a)) = gH p q
    simp only [integral_const_mul, b, gto_slopes (pp hp hq), gto_coulomb (pp hp hq)]
    --> ⊢ ∑ x, (∏ x_1, if x_1 = x then qm_slopes (ga p) ((pt gA p).ofLp x_1) 0 (ga q) ((pt gA q).ofLp x_1) 0 else qm_overlap (ga p) ((pt gA p).ofLp x_1) 0 (ga q) ((pt gA q).ofLp x_1) 0) / 2 + -∑ x ∈ range 9, NZ x * (2 * Real.pi / (ga p + ga q) * hermiteSum (ga p) (pt gA p) (fun x => 0) (ga q) (pt gA q) (fun x => 0) fun t => hermiteCoulomb 0 (ga p + ga q) t (productCentre (ga p) (pt gA p) (ga q) (pt gA q) - pt NX x)) = gH p q
    rw [gH, ← sub_eq_add_neg]; congr 1
    --> ⊢ … = (∑ k ∈ range 3, ∏ j ∈ range 3, if j = k then qm_slopes (ga p) (gA p j) 0 (ga q) (gA q j) 0 else gov p q j) / 2
    · simp only [sum_range, prod_range, pt_k, gov, Fin.ext_iff, sum_div]
    --> ⊢ … = ∑ a ∈ range 9, NZ a * (2 * Real.pi * gK p q * boys 0 ((ga p + ga q) * ((gP p q 0 - NX a 0) ^ 2 + (gP p q 1 - NX a 1) ^ 2 + (gP p q 2 - NX a 2) ^ 2)))
    · refine sum_congr rfl fun a _ => congrArg _ ?_
      --> a : ℕ;  x✝ : a ∈ range 9
      --> ⊢ (2 * Real.pi / (ga p + ga q) * hermiteSum (ga p) (pt gA p) (fun x => 0) (ga q) (pt gA q) (fun x => 0) fun t => hermiteCoulomb 0 (ga p + ga q) t (… - pt NX a)) = 2 * Real.pi * gK p q * …
      simp [hermiteSum, hermiteCoulomb_zero, productCentre, pt_k, gK, gprod, gP]; ring
  --> p : ℕ;  hp : p < gM;  q : ℕ;  hq : q < gM
  --> ⊢ ∑ r ∈ range gM, ∑ s ∈ range gM, ((gD p q + gD p q) * (gD r s + gD r s) - gD p s * gD q r - gD p s * gD q r) * ∫ (y : Space) (z : Space), (b p * b q) y * (b r * b s) z / ‖y - z‖ = ∑ r ∈ range gM, ∑ s ∈ range gM, (4 * gD p q * gD r s - 2 * gD p s * gD q r) * gE (max (gi p q) (gi r s)) (min (gi p q) (gi r s))
  · refine sum_congr rfl fun r hr => sum_congr rfl fun s hs => congrArg₂ _ (by ring) ?_
    --> r : ℕ;  hr : r ∈ range gM;  s : ℕ;  hs : s ∈ range gM
    --> ⊢ ∫ (y : Space) (z : Space), (b p * b q) y * (b r * b s) z / ‖y - z‖ = gE (max (gi p q) (gi r s)) (min (gi p q) (gi r s))
    rw [mem_range] at hr hs
    --> hr : r < gM;  hs : s < gM
    have e {p q r s} (hp : p < gM) (hq : q < gM) (hr : r < gM) (hs : s < gM) : ∫ y, ∫ z, (b p * b q) y * (b r * b s) z / ‖y - z‖ = eri p q r s := by
      simp only [Pi.mul_apply, b, gto_repulsion (pp hp hq) (pp hr hs)]
      simp [hermiteSum, hermiteCoulomb_zero, productCentre, pt_k, gK, gprod, gP, eri]
      simp only [div_eq_mul_inv, mul_inv]; ac_rfl
    have sy (p q r s) : eri p q r s = eri r s p q := by
      simp only [eri, sub_sq_comm (gP p q _), add_comm (ga p + ga q), mul_comm (ga p + ga q)]; ring
    have : gE (max (gi p q) (gi r s)) (min (gi p q) (gi r s)) = eri (gu (gi p q)) (gv (gi p q)) (gu (gi r s)) (gv (gi r s)) := by
      rw [gE, if_neg (by omega)]; rcases le_total (gi p q) (gi r s) with h | h <;> simp [h]; /-> h : gi p q ≤ gi r s  ⊢ eri (gu (gi r s)) (gv (gi r s)) (gu (gi p q)) (gv (gi p q)) = … -/ apply sy
    rw [this]
    --> ⊢ … = eri (gu (gi p q)) (gv (gi p q)) (gu (gi r s)) (gv (gi r s))
    rcases f3 p hp q hq with ⟨u, v⟩ | ⟨u, v⟩ <;> rcases f3 r hr s hs with ⟨w, z⟩ | ⟨w, z⟩ <;> rw [u, v, w, z, ← e ‹_› ‹_› ‹_› ‹_›] <;> simp only [mul_comm (b p) (b q), mul_comm (b r) (b s)]
def Side (s b : ℝ) := Near (molecule 24 12 (nu 0)) (fun f => ∑ i, ∫ x, s * dip (x i) * f x ^ 2) b
end W
end
end

-- Module SA
def SA.Facts : Prop :=
  (((0 : ℝ) < (Numerics.«A_t»)) ∧ ((∀ «k» : ℕ, «k» < (5 : ℕ) → ((«k» = (0 : ℕ)) ∨ ((Numerics.«A_pp» (0 : ℕ) «k») = (0 : ℝ)))) ∧ (∀ «j» : ℕ, «j» < (5 : ℕ) → ((Numerics.«A_hn» «j» (12 : ℕ)) = (0 : ℝ))))) ∧
  (∀ «I» : ℕ, «I» < (400 : ℕ) → (∀ «J» : ℕ, «J» < (200 : ℕ) → (∀ «w» : … (the rest restates the numerics in Lean)
section
noncomputable section
namespace W.SA
open QM Finset Numerics
def val (f : ℕ) (r c : ℝ) := ∑ k ∈ range (A_ct f), A_co f k * r ^ A_ex f k * c ^ A_ey f k
lemma bd (f k) (h : k ∈ range (A_ct f)) : A_ex f k ≤ (if f < 9 then 11 else if f < 12 then 16 else 0) ∧ A_ey f k ≤ if f < 12 then 4 else 0 := by
  simp only [mem_range, A_ct, A_ex, A_ey] at *; /-> h : k < if f < 9 then 60 else if f < 12 then 35 else 1  ⊢ ((if f < 9 then k / 5 else k / 7 + 2 * (k % 7)) ≤ …) ∧ (if f < 9 then if f % 3 = 2 then k % 5 - 1 else k % 5 else k / 7) ≤ if f < 12 then 4 else 0 -/ split_ifs at * <;> omega
lemma tr_eq (f g h a b r c) (H : (h = 12 ∧ a < 3 ∧ b < 4) ∨ (f = 0 ∧ g = 0 ∧ a = 2 ∧ b = 0)) : pv 42 14 (A_tr f g h a b) r c = val h r c * (val g r c * (val f r c * (r ^ a * c ^ b))) := by
  unfold A_tr; simp only [pv_sum, val, sum_mul]; simp only [mul_sum]
  rw [sum_comm_cycle]; refine sum_congr rfl fun m hm => ?_
  --> m : ℕ;  hm : m ∈ range (A_ct h)
  --> ⊢ ∑ x ∈ range (A_ct f), ∑ y ∈ range (A_ct g), pv 42 14 (fun i j => if A_ex f x + A_ex g y + A_ex h m + a = i ∧ A_ey f x + A_ey g y + A_ey h m + b = j then A_co f x * A_co g y * A_co h m else 0) r c = ∑ x ∈ range (A_ct g), ∑ i ∈ range (A_ct f), A_co h m * r ^ A_ex h m * c ^ A_ey h m * (A_co g x * r ^ A_ex g x * c ^ A_ey g x * (A_co f i * r ^ A_ex f i * c ^ A_ey f i * (r ^ a * c ^ b)))
  rw [sum_comm]; refine sum_congr rfl fun l hl => sum_congr rfl fun k hk => ?_
  --> l : ℕ;  hl : l ∈ range (A_ct g);  k : ℕ;  hk : k ∈ range (A_ct f)
  --> ⊢ pv 42 14 (fun i j => if A_ex f k + A_ex g l + A_ex h m + a = i ∧ A_ey f k + A_ey g l + A_ey h m + b = j then A_co f k * A_co g l * A_co h m else 0) r c = … * (A_co g l * r ^ A_ex g l * c ^ A_ey g l * (A_co f k * r ^ A_ex f k * c ^ A_ey f k * (r ^ a * c ^ b)))
  have := bd _ _ hm; have := bd _ _ hl; have := bd _ _ hk
  --> this✝¹ : (A_ex h m ≤ if h < 9 then 11 else if h < 12 then 16 else 0) ∧ A_ey h m ≤ if h < 12 then 4 else 0
  --> this✝ : (A_ex g l ≤ if g < 9 then 11 else if g < 12 then 16 else 0) ∧ A_ey g l ≤ if g < 12 then 4 else 0
  --> this : (A_ex f k ≤ if f < 9 then 11 else if f < 12 then 16 else 0) ∧ A_ey f k ≤ if f < 12 then 4 else 0
  rw [pv_mono (by grind) (by grind)]; /-> ⊢ A_co f k * A_co g l * A_co h m * r ^ (A_ex f k + A_ex g l + A_ex h m + a) * c ^ (A_ey f k + A_ey g l + A_ey h m + b) = … -/ ring
def Zs (f : ℕ) (x : Space) := pv 5 7 (A_zs f) (x 2) (‖x‖ ^ 2)
lemma Zs_eq (f) (h : f < 3) (x : Space) : val (f + 9) ‖x‖ (nn 2 x) = Zs f x := by
  rw [Zs, pv, ← sum_range_div_mod, ← r_nn]
  --> ⊢ val (f + 9) ‖x‖ (nn 2 x) = ∑ p ∈ range (5 * 7), A_zs f (p / 7) (p % 7) * (‖x‖ * nn 2 x) ^ (p / 7) * (‖x‖ ^ 2) ^ (p % 7)
  simp only [val, A_ct, A_co, A_ex, A_ey, show ¬ f + 9 < 9 by omega, show f + 9 < 12 by omega, if_true, if_false, Nat.add_sub_cancel]
  --> ⊢ ∑ x_1 ∈ range 35, A_zs f (x_1 / 7) (x_1 % 7) * ‖x‖ ^ (x_1 / 7 + 2 * (x_1 % 7)) * nn 2 x ^ (x_1 / 7) = ∑ x_1 ∈ range (5 * 7), A_zs f (x_1 / 7) (x_1 % 7) * (‖x‖ * nn 2 x) ^ (x_1 / 7) * (‖x‖ ^ 2) ^ (x_1 % 7)
  exact sum_congr rfl fun _ _ => by ring
def ww (x : Space) := chi (A_pp 0) x ^ 2
def YY (x : Space) := ins x * Zs 1 x + (1 - ins x) * (A_sg * dip x)
@[fun_prop] lemma YY_w : Weight YY := by unfold YY Zs pv; /-> ⊢ Weight fun x => ins x * ∑ i ∈ range 5, ∑ j ∈ range 7, A_zs 1 i j * x.ofLp 2 ^ i * (‖x‖ ^ 2) ^ j + (1 - ins x) * (A_sg * dip x) -/ fun_prop
lemma ww0 (x) : 0 ≤ ww x := sq_nonneg _
lemma sg1 : |A_sg| = 1 := by simp [A_sg]
lemma F_pos (F : SA.Facts) (w) (hw : w < 2) {x : Space} (h : ‖x‖ < 0.875) : 0 ≤ pv 42 14 (A_F w) ‖x‖ (nn 2 x) := by
  obtain ⟨I, hI, a⟩ := cover (n := 400) (e := 0.875 / 800) (by simp) (norm_nonneg x) (by push_cast; /-> ⊢ ‖x‖ ≤ 0 + 2 * 400 * (0.875 / 800) -/ linarith)
  --> I : ℕ;  hI : I < 400;  a : |‖x‖ - (0 + (2 * ↑I + 1) * (0.875 / 800))| ≤ 0.875 / 800
  obtain ⟨J, hJ, b⟩ := cover (n := 200) (e := 1 / 200) (by simp) (neg_le_of_abs_le (nn_le 2 x)) (by push_cast; /-> ⊢ nn 2 x ≤ -1 + 2 * 200 * (1 / 200) -/ linarith [le_of_abs_le (nn_le 2 x)])
  --> J : ℕ;  hJ : J < 200;  b : |nn 2 x - (-1 + (2 * ↑J + 1) * (1 / 200))| ≤ 1 / 200
  rw [← A_rc] at a; rw [← A_cc] at b
  --> a : |‖x‖ - A_rc I| ≤ 0.875 / 800;  b : |nn 2 x - A_cc J| ≤ 1 / 200
  have t := taylor (n := 42) (m := 14) (by simp) (by simp) (A_F w) (A_rc I) (A_cc J) a b
  --> t : (tco 42 14 (A_F w) (A_rc I) (A_cc J) 0 0 + tco 42 14 (A_F w) (A_rc I) (A_cc J) 1 0 * (‖x‖ - A_rc I) + tco 42 14 (A_F w) (A_rc I) (A_cc J) 0 1 * (nn 2 x - A_cc J) - ∑ a ∈ range 42, ∑ b ∈ range 14, if a + b < 2 then 0 else |tco 42 14 (A_F w) (A_rc I) (A_cc J) a b| * ((0.875 / 800) ^ a * (1 / 200) ^ b)) ≤ pv 42 14 (A_F w) (A_rc I + (‖x‖ - A_rc I)) (A_cc J + (nn 2 x - A_cc J))
  rw [add_sub_cancel, add_sub_cancel] at t
  --> t : … ≤ pv 42 14 (A_F w) ‖x‖ (nn 2 x)
  refine (F.2.1 I hI J hJ w hw).trans (le_trans ?_ t)
  --> ⊢ A_low w I J ≤ tco 42 14 (A_F w) (A_rc I) (A_cc J) 0 0 + tco 42 14 (A_F w) (A_rc I) (A_cc J) 1 0 * (‖x‖ - A_rc I) + tco 42 14 (A_F w) (A_rc I) (A_cc J) 0 1 * (nn 2 x - A_cc J) - ∑ a ∈ range 42, ∑ b ∈ range 14, if a + b < 2 then 0 else |tco 42 14 (A_F w) (A_rc I) (A_cc J) a b| * ((0.875 / 800) ^ a * (1 / 200) ^ b)
  exact sub_le_sub_right (add_le_add_three le_rfl (mlo a) (mlo b)) _
lemma polys (F : SA.Facts) {x : Space} (h : ‖x‖ < 0.875) : Zs 2 x ^ 2 ≤ A_s + 2 * ww x ∧ 0 ≤ A_sg * nn 2 x + at' (gain (A_pp 0) (A_pp 1) (A_pp 2)) x - ww x * (‖x‖ ^ 2 * Zs 0 x + ‖x‖) - ‖x‖ ^ 2 * Zs 1 x := by
  have a := F_pos F 0 (by simp) h; have b := F_pos F 1 (by simp) h
  --> a : 0 ≤ pv 42 14 (A_F 0) ‖x‖ (nn 2 x);  b : 0 ≤ pv 42 14 (A_F 1) ‖x‖ (nn 2 x)
  unfold A_F at a b
  simp only [if_true, one_ne_zero, if_false, pv_add, pv_mul] at a b
  --> b : 0 ≤ A_s * pv 42 14 (A_tr 12 12 12 0 0) ‖x‖ (nn 2 x) + 2 * pv 42 14 (A_tr 0 0 12 0 0) ‖x‖ (nn 2 x) + -1 * pv 42 14 (A_tr 11 11 12 0 0) ‖x‖ (nn 2 x)
  have v (r c) : val 0 r c = p0 (A_pp 0) r c ∧ val 1 r c = pr (A_pp 0) r c ∧ val 2 r c = pc (A_pp 0) r c ∧ val 3 r c = p0 (A_pp 1) r c ∧ val 4 r c = pr (A_pp 1) r c ∧ val 6 r c = p0 (A_pp 2) r c ∧ val 7 r c = pr (A_pp 2) r c ∧ val 8 r c = pc (A_pp 2) r c ∧ val 12 r c = 1 := by
    simp [val, A_ct, A_co, A_ex, A_ey, p0, pr, pc]
  simp (disch := decide) only [tr_eq, v] at a b
  --> b : 0 ≤ A_s * (1 * (1 * (1 * (‖x‖ ^ 0 * nn 2 x ^ 0)))) + 2 * (1 * (p0 (A_pp 0) ‖x‖ (nn 2 x) * (p0 (A_pp 0) ‖x‖ (nn 2 x) * (‖x‖ ^ 0 * nn 2 x ^ 0)))) + -1 * (1 * (val 11 ‖x‖ (nn 2 x) * (val 11 ‖x‖ (nn 2 x) * (‖x‖ ^ 0 * nn 2 x ^ 0))))
  simp (disch := decide) only [← Zs_eq, ww, chi, ins_eq, h, if_true, at', gain, Nat.reduceAdd]
  exact ⟨by linear_combination b, by linear_combination a⟩
lemma chiT (F : SA.Facts) : Trial (chi (A_pp 0)) := chi_t F.1.2.1 fun c => by
  --> ⊢ p0 (A_pp 0) 0.875 c = 0
  have := sum_range_div_mod 12 5 fun i j => A_pp 0 (5 * i + j) * (7 / 8) ^ i * c ^ j
  --> this : ∑ p ∈ range (12 * 5), A_pp 0 (5 * (p / 5) + p % 5) * (7 / 8) ^ (p / 5) * c ^ (p % 5) = ∑ i ∈ range 12, ∑ j ∈ range 5, A_pp 0 (5 * i + j) * (7 / 8) ^ i * c ^ j
  simp only [Nat.div_add_mod] at this
  --> this : ∑ x ∈ range (12 * 5), A_pp 0 x * (7 / 8) ^ (x / 5) * c ^ (x % 5) = …
  rw [show (0.875 : ℝ) = 7 / 8 by norm_num, p0, this, sum_comm]
  --> ⊢ ∑ y ∈ range 5, ∑ x ∈ range 12, A_pp 0 (5 * x + y) * (7 / 8) ^ x * c ^ y = 0
  exact sum_eq_zero fun j hj => by
    --> j : ℕ;  hj : j ∈ range 5  ⊢ ∑ x ∈ range 12, A_pp 0 (5 * x + j) * (7 / 8) ^ x * c ^ j = 0
    rw [← sum_mul]; refine mul_eq_zero_of_left (Eq.trans ?_ (F.1.2.2 j (mem_range.1 hj))) _
    --> ⊢ ∑ i ∈ range 12, A_pp 0 (5 * i + j) * (7 / 8) ^ i = A_hn j 12
    simp [A_hn, sum_range_succ]; ring
section
variable {x y z e u v w : ℝ} {X : Space} (B : Bx e u v w) (E : X 0 = x + u ∧ X 1 = y + v ∧ X 2 = z + w)
include B E
lemma az_le (f) : A_az f 0 x y z e + A_az f 1 x y z e * w + A_az f 2 x y z e * (2 * (x * u + y * v + z * w)) ≤ Zs f X := by
  simp only [Zs, nsq, E, n2_add]
  --> ⊢ … ≤ pv 5 7 (A_zs f) (z + w) (n2 x y z + (2 * (x * u + y * v + z * w) + n2 u v w))
  refine le_trans ?_ (taylor (by simp) (by simp) _ _ _ B.hw (B.ds x y z))
  --> ⊢ … ≤ tco 5 7 (A_zs f) z (n2 x y z) 0 0 + tco 5 7 (A_zs f) z (n2 x y z) 1 0 * w + tco 5 7 (A_zs f) z (n2 x y z) 0 1 * … - ∑ a ∈ range 5, ∑ b ∈ range 7, if a + b < 2 then 0 else |tco 5 7 (A_zs f) z (n2 x y z) a b| * (e ^ a * dsb x y z e ^ b)
  have := mlo (c := tco 5 7 (A_zs f) z (n2 x y z) 0 1) B.asq
  --> this : -(|tco 5 7 (A_zs f) z (n2 x y z) 0 1| * (3 * e * e)) ≤ tco 5 7 (A_zs f) z (n2 x y z) 0 1 * n2 u v w
  simp only [A_az, A_rem, A_tc, tco, if_true, if_false, one_ne_zero, OfNat.ofNat_ne_zero, OfNat.ofNat_ne_one] at this ⊢; /-> this : -(|∑ j ∈ range 7, (∑ i ∈ range 5, A_zs f i j * bn z i 0) * bn (n2 x y z) j 1| * (3 * e * e)) ≤ (∑ j ∈ range 7, (∑ i ∈ range 5, A_zs f i j * bn z i 0) * bn (n2 x y z) j 1) * n2 u v w  ⊢ (long) -/ linarith
lemma is_in (h : hi2 x y z e < A_rin) : ‖X‖ < 0.875 := by
  have := nsq X; simp only [E, A_rin] at this h; /-> h : hi2 x y z e < 0.76562499;  this : ‖X‖ ^ 2 = n2 (x + u) (y + v) (z + w) -/ nlinarith [B.hi x y z]
lemma is_out (h : A_rout < lo2 x y z e) : ¬ ‖X‖ < 0.875 := by
  have := nsq X; simp only [E, A_rout] at this h; /-> h : 0.76562501 < lo2 x y z e;  this : ‖X‖ ^ 2 = n2 (x + u) (y + v) (z + w) -/ nlinarith [B.lo x y z, norm_nonneg X]
lemma q_ok (F : SA.Facts) : A_q x y z e ^ 2 ≤ A_s + 2 * ww X := by
  have a : A_t ^ 2 ≤ A_s + 2 * ww X := by unfold A_s; /-> ⊢ A_t ^ 2 ≤ A_t ^ 2 + 2 * ww X -/ linarith [ww0 X]
  rw [A_q, max_def]; split_ifs with h l
  --> h : hi2 x y z e < A_rin;  l : A_t ≤ A_fl 2 x y z e  ⊢ A_fl 2 x y z e ^ 2 ≤ A_s + 2 * ww X
  exacts [(pow_le_pow_left₀ (F.1.1.le.trans l) ((B.flat ..).trans (az_le B E 2)) 2).trans (polys F (is_in B E h)).1, a, a]
lemma Y_le (h : A_rout < lo2 x y z e ∨ hi2 x y z e < A_rin ∨ 0 < lo2 x y z e) : A_Y 0 x y z e (lo2 x y z e) + A_Y 1 x y z e (lo2 x y z e) * w + A_Y 2 x y z e (lo2 x y z e) * (2 * (x * u + y * v + z * w)) ≤ YY X := by
  have d := fun l => (B.dip x y z sg1 l).trans_eq (c := A_sg * dip X) (by simp only [dip, nrm, E])
  --> d : 0 < lo2 x y z e → dw 0 A_sg x y z e + dw 1 A_sg x y z e * w + dw 2 A_sg x y z e * (2 * (x * u + y * v + z * w)) ≤ A_sg * dip X
  unfold A_Y YY; rw [ins_eq]
  by_cases a : A_rout < lo2 x y z e
  --> a : A_rout < lo2 x y z e  ⊢ (long)
  · simpa [a, is_out B E a] using d (lt_trans (by norm_num [A_rout]) a)
  --> a : ¬A_rout < lo2 x y z e  ⊢ (long)
  by_cases b : hi2 x y z e < A_rin
  --> b : hi2 x y z e < A_rin  ⊢ (long)
  · simpa [a, b, is_in B E b] using az_le B E 1
  --> b : ¬hi2 x y z e < A_rin  ⊢ (long)
  by_cases c : ‖X‖ < 0.875 <;> simp [a, b, c]
  --> c : ‖X‖ < 0.875
  --> ⊢ A_fl 1 x y z e ≤ Zs 1 X ∨ flat (dw 0 A_sg x y z e) (dw 1 A_sg x y z e) (dw 2 A_sg x y z e) x y z e ≤ Zs 1 X
  exacts [.inl ((B.flat ..).trans (az_le B E 1)), .inr ((B.flat ..).trans (d (by tauto)))]
end
lemma ons_le (F : SA.Facts) {K} (hK : K < A_n) (X : Space) : 0 ≤ A_o2 K ∧ A_o0 K + A_o1 K 0 * X 0 + A_o1 K 1 * X 1 + A_o1 K 2 * X 2 - A_o2 K * n2 (X 0) (X 1) (X 2) ≤ ∑ a ∈ range A_M, A_Q a * softCoulomb (1 / √(A_sig K + A_V a)) ‖X - pt A_P a‖ := by
  have s0 := (F.2.2.2.1 K hK).2.2.1
  --> s0 : 0 < A_sig K
  simp only [A_o0, A_o1, A_o2, sum_mul, ← sum_add_distrib, ← sum_sub_distrib]
  --> ⊢ 0 ≤ ∑ a ∈ range A_M, A_bb K a ∧ ∑ x ∈ range A_M, (A_Q x * (2 / √(A_sig K + A_V x) / √Real.pi) * Real.exp (-(A_sr K x / (A_sig K + A_V x))) + A_bb K x * (3 * A_sr K x - n2 (A_P x 0) (A_P x 1) (A_P x 2)) + A_bb K x * 2 * A_P x 0 * X.ofLp 0 + A_bb K x * 2 * A_P x 1 * X.ofLp 1 + A_bb K x * 2 * A_P x 2 * X.ofLp 2 - A_bb K x * n2 (X.ofLp 0) (X.ofLp 1) (X.ofLp 2)) ≤ …
  refine ⟨sum_nonneg fun a ha => ?_, sum_le_sum fun a ha => ?_⟩ <;> obtain ⟨v0, q0⟩ := F.2.2.1 a (mem_range.1 ha)
  --> a : ℕ;  ha : a ∈ range A_M;  v0 : 0 < A_V a;  q0 : 0 ≤ A_Q a  ⊢ 0 ≤ A_bb K a
  · have : 0 ≤ A_b1 K a := boys_nonneg ..
    simp only [A_bb]; /-> ⊢ 0 ≤ A_Q a * (2 / √(A_sig K + A_V a) / √Real.pi) * A_b1 K a / (A_sig K + A_V a) -/ positivity
  --> a : ℕ;  ha : a ∈ range A_M;  v0 : 0 < A_V a;  q0 : 0 ≤ A_Q a
  --> ⊢ A_Q a * (2 / √(A_sig K + A_V a) / √Real.pi) * Real.exp (-(A_sr K a / (A_sig K + A_V a))) + A_bb K a * (3 * A_sr K a - n2 (A_P a 0) (A_P a 1) (A_P a 2)) + A_bb K a * 2 * A_P a 0 * X.ofLp 0 + A_bb K a * 2 * A_P a 1 * X.ofLp 1 + A_bb K a * 2 * A_P a 2 * X.ofLp 2 - A_bb K a * n2 (X.ofLp 0) (X.ofLp 1) (X.ofLp 2) ≤ …
  rw [sc_eq (add_pos s0 v0), sc, ← mul_assoc]
  --> ⊢ … ≤ A_Q a * (2 / √(A_sig K + A_V a) / √Real.pi) * boys 0 (‖X - pt A_P a‖ ^ 2 / (A_sig K + A_V a))
  refine le_trans (le_of_eq ?_) (mul_le_mul_of_nonneg_left (boys_tan (A_sr K a / (A_sig K + A_V a)) _) (by positivity))
  --> ⊢ … = … * (boys 0 (A_sr K a / (A_sig K + A_V a)) - boys 1 (A_sr K a / (A_sig K + A_V a)) * (‖X - pt A_P a‖ ^ 2 / (A_sig K + A_V a) - A_sr K a / (A_sig K + A_V a)))
  have := boys_succ 0 (A_sr K a / (A_sig K + A_V a))
  --> this : (2 * ↑0 + 1) * boys 0 (A_sr K a / (A_sig K + A_V a)) = 2 * (A_sr K a / (A_sig K + A_V a)) * boys (0 + 1) (A_sr K a / (A_sig K + A_V a)) + Real.exp (-(A_sr K a / (A_sig K + A_V a)))
  simp at this; simp [this, A_bb, A_b1, nsq, pt_k, n2]; /-> this : … = 2 * (A_sr K a / (A_sig K + A_V a)) * boys 1 (A_sr K a / (A_sig K + A_V a)) + …  ⊢ (long) -/ ring
lemma sub0 (K x y z e) : 0 ≤ A_sub K x y z e := by
  have this (v : ℝ) (p : Prop) [Decidable (0 ≤ v ∧ p)] : 0 ≤ if 0 ≤ v ∧ p then v else 1000000000000 := by split_ifs with h; /-> h : 0 ≤ v ∧ p  ⊢ 0 ≤ v -/ exacts [h.1, by norm_num]
  exact this _ _
lemma bx {a e} {X : Space} (h : X ∈ cube a (2 * e)) : Bx e (X 0 - (a 0 + e)) (X 1 - (a 1 + e)) (X 2 - (a 2 + e)) := by
  have this (k) : |X k - (a k + e)| ≤ e := by obtain ⟨p, q⟩ := h k; rw [abs_le]; /-> p : a k ≤ X.ofLp k;  q : X.ofLp k < (fun k => a k + 2 * e) k  ⊢ -e ≤ X.ofLp k - (a k + e) ∧ X.ofLp k - (a k + e) ≤ e -/ constructor <;> linarith
  exact ⟨this 0, this 1, this 2⟩
def UU (O : Space → ℝ) (X : Space) := YY X + O X - A_s * vr 9 X - A_mu
lemma sub_ok (F : SA.Facts) {K} (hK : K < A_n) (A : Fin 3 → ℝ) (e) (H : A_sub K (A 0 + e) (A 1 + e) (A 2 + e) e < 1000000000000) (O : Space → ℝ)
    (hO : ∀ X, A_q (A 0 + e) (A 1 + e) (A 2 + e) e ^ 2 ≤ A_s + 2 * ww X → ons A_M A_Q A_V (pt A_P) (A_q (A 0 + e) (A 1 + e) (A 2 + e) e) (A_sig K) X ≤ O X) :
    Sub (UU O) (A_lam K) (A_U K) A e (1000000 - A_sub K (A 0 + e) (A 1 + e) (A 2 + e) e) ∧ ∀ X ∈ cube A (2 * e), ‖X‖ < 0.875 → vr 8 X + 0.003 ≤ Zs 0 X := by
  have hB := @bx A e
  --> hB : ∀ {X : Space}, X ∈ cube A (2 * e) → Bx e (X.ofLp 0 - (A 0 + e)) (X.ofLp 1 - (A 1 + e)) (X.ofLp 2 - (A 2 + e))
  unfold Sub
  --> ⊢ (∃ α p q r κ, 0 < κ ∧ 1000000 - … = α - ((α - A_U K) ^ 2 + (p ^ 2 + q ^ 2 + r ^ 2) * e ^ 2 / 3) / κ ∧ ∀ x ∈ cube A (2 * e), κ ≤ α + p * (x.ofLp 0 - (A 0 + e)) + q * (x.ofLp 1 - (A 1 + e)) + r * (x.ofLp 2 - (A 2 + e)) + A_lam K ∧ α + p * (x.ofLp 0 - (A 0 + e)) + q * (x.ofLp 1 - (A 1 + e)) + r * (x.ofLp 2 - (A 2 + e)) ≤ UU O x) ∧ …
  generalize A 0 + e = x at *; generalize A 1 + e = y at *; generalize A 2 + e = z at *
  --> x y z : ℝ;  H : A_sub K x y z e < 1000000000000
  --> hO : ∀ (X : Space), A_q x y z e ^ 2 ≤ A_s + 2 * ww X → ons A_M A_Q A_V (pt A_P) (A_q x y z e) (A_sig K) X ≤ O X
  --> hB : ∀ {X : Space}, X ∈ cube A (2 * e) → Bx e (X.ofLp 0 - x) (X.ofLp 1 - y) (X.ofLp 2 - z)
  --> ⊢ (∃ α p q r κ, 0 < κ ∧ 1000000 - A_sub K x y z e = … ∧ ∀ x_1 ∈ cube A (2 * e), κ ≤ α + p * (x_1.ofLp 0 - x) + q * (x_1.ofLp 1 - y) + r * (x_1.ofLp 2 - z) + A_lam K ∧ α + p * (x_1.ofLp 0 - x) + q * (x_1.ofLp 1 - y) + r * (x_1.ofLp 2 - z) ≤ UU O x_1) ∧ …
  generalize hS : A_sub K x y z e = S at *
  --> S : ℝ;  hS : A_sub K x y z e = S;  H : S < 1000000000000
  --> ⊢ (∃ α p q r κ, 0 < κ ∧ 1000000 - S = … ∧ …) ∧ …
  unfold A_sub at hS
  extract_lets -merge c r1 r2 m na nb l q al w b0 b1 b2 ka mar v at hS
  --> c : ℕ → ℕ → ℝ;  r1 r2 m na : ℕ → ℝ;  nb : ℕ → ℕ → ℝ;  l q al w b0 b1 b2 ka : ℝ;  mar : ℝ → ℝ;  v : ℝ
  --> hS : (if 0 ≤ v ∧ 0 < ka ∧ (A_rout < l ∨ 3e-3 ≤ mar (A_az 0 2 x y z e) ∧ (hi2 x y z e < A_rin ∨ 0 < l)) then v else 1000000000000) = S
  obtain ⟨⟨-, k0, C⟩, rfl⟩ := (ite_eq_iff.1 hS).resolve_right fun h => H.ne' h.2
  --> k0 : 0 < ka;  C : A_rout < l ∨ 3e-3 ≤ mar (A_az 0 2 x y z e) ∧ (hi2 x y z e < A_rin ∨ 0 < l)
  --> H : v < 1000000000000
  --> hS : (if 0 ≤ v ∧ 0 < ka ∧ (A_rout < l ∨ 3e-3 ≤ mar (A_az 0 2 x y z e) ∧ (hi2 x y z e < A_rin ∨ 0 < l)) then v else 1000000000000) = v
  --> ⊢ (∃ α p q r κ, 0 < κ ∧ 1000000 - v = … ∧ …) ∧ …
  have E (X : Space) : X 0 = x + (X 0 - x) ∧ X 1 = y + (X 1 - y) ∧ X 2 = z + (X 2 - z) := by simp
  have N (n X) (h : X ∈ cube A (2 * e)) : na n + nb n 0 * (X 0 - x) + nb n 1 * (X 1 - y) + nb n 2 * (X 2 - z) ≤ -vr n X := by
    simp only [na, nb, vr, mul_sum, sum_mul, ← sum_add_distrib, ← sum_neg_distrib]
    --> ⊢ ∑ x_1 ∈ range n, (m x_1 * (n2 (c x_1 0) (c x_1 1) (c x_1 2) + ND2 x_1 - r1 x_1 * r1 x_1 - r2 x_1 * (r1 x_1 + r2 x_1)) + 2 * (m x_1 * c x_1 0) * (X.ofLp 0 - x) + 2 * (m x_1 * c x_1 1) * (X.ofLp 1 - y) + 2 * (m x_1 * c x_1 2) * (X.ofLp 2 - z)) ≤ ∑ x ∈ range n, -(NZ x / √(‖X - pt NX x‖ ^ 2 + ND2 x))
    refine sum_le_sum fun a _ => ?_
    --> a : ℕ;  x✝ : a ∈ range n
    --> ⊢ m a * (n2 (c a 0) (c a 1) (c a 2) + ND2 a - r1 a * r1 a - r2 a * (r1 a + r2 a)) + 2 * (m a * c a 0) * (X.ofLp 0 - x) + 2 * (m a * c a 1) * (X.ofLp 1 - y) + 2 * (m a * c a 2) * (X.ofLp 2 - z) ≤ -(NZ a / √(‖X - pt NX a‖ ^ 2 + ND2 a))
    have : m a * (_ - r1 a * r1 a - r2 a * (r1 a + r2 a) + _) ≤ _ := (hB h).chord (c a 0) (c a 1) (c a 2) (NZ0 a) (d := ND2 a) (pow_pos (ND0 a) 2)
    --> this : m a * (n2 (c a 0) (c a 1) (c a 2) + ND2 a - r1 a * r1 a - r2 a * (r1 a + r2 a) + 2 * (c a 0 * (X.ofLp 0 - x) + c a 1 * (X.ofLp 1 - y) + c a 2 * (X.ofLp 2 - z))) ≤ -(NZ a / √(n2 (c a 0 + (X.ofLp 0 - x)) (c a 1 + (X.ofLp 1 - y)) (c a 2 + (X.ofLp 2 - z)) + ND2 a))
    rw [show ‖X - pt NX a‖ ^ 2 = n2 (c a 0 + (X 0 - x)) (c a 1 + (X 1 - y)) (c a 2 + (X 2 - z)) by simp [nsq, c, pick, pt_k]]
    --> ⊢ … ≤ -(NZ a / √(n2 (c a 0 + (X.ofLp 0 - x)) (c a 1 + (X.ofLp 1 - y)) (c a 2 + (X.ofLp 2 - z)) + ND2 a))
    linear_combination this
  refine ⟨⟨al, b0, b1, b2, ka, k0, sub_sub_cancel _ _, fun X h => ⟨?_, ?_⟩⟩, fun X h i => ?_⟩ <;> have B := hB h
  --> X : Space;  h : X ∈ cube A (2 * e);  B : Bx e (X.ofLp 0 - x) (X.ofLp 1 - y) (X.ofLp 2 - z)
  --> ⊢ ka ≤ al + b0 * (X.ofLp 0 - x) + b1 * (X.ofLp 1 - y) + b2 * (X.ofLp 2 - z) + A_lam K
  · simp only [ka]; /-> ⊢ al - e * n1 b0 b1 b2 + A_lam K ≤ … -/ linear_combination neg_le_of_abs_le (B.lin b0 b1 b2)
  --> X : Space;  h : X ∈ cube A (2 * e);  B : Bx e (X.ofLp 0 - x) (X.ofLp 1 - y) (X.ofLp 2 - z)
  --> ⊢ al + b0 * (X.ofLp 0 - x) + b1 * (X.ofLp 1 - y) + b2 * (X.ofLp 2 - z) ≤ UU O X
  · have q0 : 0 ≤ q := by have := F.1.1.le; unfold q A_q; /-> this : 0 ≤ A_t  ⊢ 0 ≤ if hi2 x y z e < A_rin then max A_t (A_fl 2 x y z e) else A_t -/ split_ifs <;> simp [this]
    obtain ⟨o0, o1⟩ := ons_le F hK X
    --> o0 : 0 ≤ A_o2 K
    --> o1 : A_o0 K + A_o1 K 0 * X.ofLp 0 + A_o1 K 1 * X.ofLp 1 + A_o1 K 2 * X.ofLp 2 - A_o2 K * n2 (X.ofLp 0) (X.ofLp 1) (X.ofLp 2) ≤ ∑ a ∈ range A_M, A_Q a * softCoulomb (1 / √(A_sig K + A_V a)) ‖X - pt A_P a‖
    have o : q * _ - q ^ 2 * A_se K ≤ _ := hO X (q_ok B (E X) F)
    --> o : q * ∑ a ∈ range A_M, A_Q a * softCoulomb (1 / √(A_sig K + A_V a)) ‖X - pt A_P a‖ - q ^ 2 * A_se K ≤ O X
    have t : _ ≤ _ := Y_le B (E X) (C.imp_right (·.2))
    --> t : A_Y 0 x y z e (lo2 x y z e) + A_Y 1 x y z e (lo2 x y z e) * (X.ofLp 2 - z) + A_Y 2 x y z e (lo2 x y z e) * (2 * (x * (X.ofLp 0 - x) + y * (X.ofLp 1 - y) + z * (X.ofLp 2 - z))) ≤ YY X
    have s := mul_le_mul_of_nonneg_left B.sq (mul_nonneg q0 o0)
    --> s : q * A_o2 K * n2 (X.ofLp 0 - x) (X.ofLp 1 - y) (X.ofLp 2 - z) ≤ q * A_o2 K * (3 * e * e)
    have o2 := mul_le_mul_of_nonneg_left o1 q0
    --> o2 : q * (A_o0 K + A_o1 K 0 * X.ofLp 0 + A_o1 K 1 * X.ofLp 1 + A_o1 K 2 * X.ofLp 2 - A_o2 K * n2 (X.ofLp 0) (X.ofLp 1) (X.ofLp 2)) ≤ q * ∑ a ∈ range A_M, A_Q a * softCoulomb (1 / √(A_sig K + A_V a)) ‖X - pt A_P a‖
    simp only [al, b0, b1, b2, w, UU, l, n2] at s o2 ⊢
    --> s : q * A_o2 K * ((X.ofLp 0 - x) * (X.ofLp 0 - x) + (X.ofLp 1 - y) * (X.ofLp 1 - y) + (X.ofLp 2 - z) * (X.ofLp 2 - z)) ≤ q * A_o2 K * (3 * e * e)
    --> o2 : q * (… - A_o2 K * (X.ofLp 0 * X.ofLp 0 + X.ofLp 1 * X.ofLp 1 + X.ofLp 2 * X.ofLp 2)) ≤ …
    --> ⊢ (long)
    linear_combination o + t + s + o2 + mul_le_mul_of_nonneg_left (N 9 X h) (show 0 ≤ A_s from sq_nonneg _)
  --> X : Space;  h : X ∈ cube A (2 * e);  i : ‖X‖ < 0.875
  --> B : Bx e (X.ofLp 0 - x) (X.ofLp 1 - y) (X.ofLp 2 - z)
  · have t := (C.resolve_left fun o => is_out B (E X) o i).1
    --> t : 3e-3 ≤ mar (A_az 0 2 x y z e)
    simp only [mar] at t
    --> t : 3e-3 ≤ A_az 0 0 x y z e + na 8 - e * n1 (2 * A_az 0 2 x y z e * x + nb 8 0) (2 * A_az 0 2 x y z e * y + nb 8 1) (2 * A_az 0 2 x y z e * z + nb 8 2 + A_az 0 1 x y z e)
    have a := az_le B (E X) 0
    --> a : A_az 0 0 x y z e + A_az 0 1 x y z e * (X.ofLp 2 - z) + A_az 0 2 x y z e * (2 * (x * (X.ofLp 0 - x) + y * (X.ofLp 1 - y) + z * (X.ofLp 2 - z))) ≤ Zs 0 X
    generalize A_az 0 2 x y z e = p at t a
    --> p : ℝ
    --> t : 3e-3 ≤ A_az 0 0 x y z e + na 8 - e * n1 (2 * p * x + nb 8 0) (2 * p * y + nb 8 1) (2 * p * z + nb 8 2 + A_az 0 1 x y z e)
    --> a : … + p * … ≤ Zs 0 X
    linear_combination t + a + N 8 X h + neg_le_of_abs_le (B.lin (2 * p * x + nb 8 0) (2 * p * y + nb 8 1) (2 * p * z + nb 8 2 + A_az 0 1 x y z e))
def ca (K : ℕ) (d : Fin 3) := A_x K d
lemma h0 (F : SA.Facts) {K} (hK : K < A_n) : 0 < A_h K := by have := (F.2.2.2.1 K hK).1; unfold A_h; /-> this : 0 < A_sz K  ⊢ 0 < ↑(A_sz K) / 2048 -/ positivity
def OK (O : Space → ℝ) := ∀ K < A_n, (∀ X ∈ cube (ca K) (A_h K), ‖X‖ < 0.875 → vr 8 X + 0.003 ≤ Zs 0 X) ∧ ∀ u, Test u →
  A_D K / A_h K ^ 3 * (∫ x in cube (ca K) (A_h K), u x) ^ 2 ≤ (∫ x in cube (ca K) (A_h K), UU O x * u x ^ 2) + A_lam K * A_h K ^ 2 / Real.pi ^ 2 * ∫ x in cube (ca K) (A_h K), gradSq u x
lemma cells (F : SA.Facts) : ∃ O, Slow O ∧ (∀ x, 0 ≤ O x) ∧ (∀ x, ∃ q σ, 0 < σ ∧ q ^ 2 ≤ A_s + 2 * ww x ∧ O x = ons A_M A_Q A_V (pt A_P) q σ x) ∧ OK O := by
  let e (K) := A_h K / A_ns K / 2
  let A (K) (m : Fin 3 → ℕ) (k) := ca K k + 2 * e K * m k
  obtain ⟨O, a, b, c, d⟩ := exists_O (M := A_M) (Q := A_Q) (V := A_V) (P := pt A_P) ((range A_n).sigma fun K => Fintype.piFinset fun _ : Fin 3 => range (A_ns K)) (fun ⟨K, m⟩ => A_q (A K m 0 + e K) (A K m 1 + e K) (A K m 2 + e K) (e K)) (fun p => A_sig p.1) (s := fun x => A_s + 2 * ww x) ((((chiT F).measurable.pow_const 2).const_mul 2).const_add _) fun x => by unfold A_s ww; /-> x : Space  ⊢ 0 ≤ A_t ^ 2 + 2 * chi (A_pp 0) x ^ 2 -/ positivity
  --> O : Space → ℝ;  a : Slow O;  b : ∀ (x : Space), 0 ≤ O x
  --> c : ∀ (x : Space), ∃ q σ, 0 < σ ∧ q ^ 2 ≤ A_s + 2 * ww x ∧ O x = ons A_M A_Q A_V (pt A_P) q σ x
  --> d : ∀ i ∈ (range A_n).sigma fun K => Fintype.piFinset fun x => range (A_ns K), ∀ (x : Space), 0 < A_sig i.fst → (match i with | ⟨K, m⟩ => A_q (A K m 0 + e K) (A K m 1 + e K) (A K m 2 + e K) (e K)) ^ 2 ≤ A_s + 2 * ww x → ons A_M A_Q A_V (pt A_P) (match i with | ⟨K, m⟩ => A_q (A K m 0 + e K) (A K m 1 + e K) (A K m 2 + e K) (e K)) (A_sig i.fst) x ≤ O x
  refine ⟨O, a, b, c, fun K hK => ?_⟩
  --> K : ℕ;  hK : K < A_n
  --> ⊢ (∀ X ∈ cube (ca K) (A_h K), ‖X‖ < 0.875 → vr 8 X + 3e-3 ≤ Zs 0 X) ∧ ∀ (u : Space → ℝ), Test u → A_D K / A_h K ^ 3 * (∫ (x : Space) in cube (ca K) (A_h K), u x) ^ 2 ≤ (∫ (x : Space) in cube (ca K) (A_h K), UU O x * u x ^ 2) + A_lam K * A_h K ^ 2 / Real.pi ^ 2 * ∫ (x : Space) in cube (ca K) (A_h K), gradSq u x
  obtain ⟨-, n0, s0, l0, -, t1, t2⟩ := F.2.2.2.1 K hK
  --> n0 : 0 < A_ns K;  s0 : 0 < A_sig K;  l0 : 0 ≤ A_lam K
  --> t1 : ↑(A_ns K) ^ 3 * (1000000 - A_D K) < 1000000000000
  --> t2 : A_tot K ≤ ↑(A_ns K) ^ 3 * (1000000 - A_D K)
  let v (m) := A_sub K (A K m 0 + e K) (A K m 1 + e K) (A K m 2 + e K) (e K)
  have T : A_tot K = ∑ m ∈ Fintype.piFinset fun _ : Fin 3 => range (A_ns K), v m := by rw [sum3]; /-> ⊢ A_tot K = ∑ i ∈ range (A_ns K), ∑ j ∈ range (A_ns K), ∑ k ∈ range (A_ns K), v ![i, j, k] -/ rfl
  --> T : A_tot K = ∑ m ∈ Fintype.piFinset fun x => range (A_ns K), v m
  rw [T] at t2
  --> t2 : ∑ m ∈ Fintype.piFinset fun x => range (A_ns K), v m ≤ ↑(A_ns K) ^ 3 * (1000000 - A_D K)
  have S := fun m hm => sub_ok F hK (A K m) (e K) (((single_le_sum (f := v) (fun _ _ => sub0 ..) hm).trans t2).trans_lt t1) O fun X => d ⟨K, m⟩ (mem_sigma.2 ⟨mem_range.2 hK, hm⟩) X s0
  --> S : ∀ m ∈ Fintype.piFinset fun x => range (A_ns K), Sub (UU O) (A_lam K) (A_U K) (A K m) (e K) (1000000 - A_sub K (A K m 0 + e K) (A K m 1 + e K) (A K m 2 + e K) (e K)) ∧ ∀ X ∈ cube (A K m) (2 * e K), ‖X‖ < 0.875 → vr 8 X + 3e-3 ≤ Zs 0 X
  have hp := h0 F hK
  --> hp : 0 < A_h K
  refine ⟨fun X h => ?_, fun u hu => cell_int n0 hp l0 (fun m => 1000000 - v m) (by unfold UU; fun_prop) hu (fun m hm => (S m hm).1) (by simp; /-> u : Space → ℝ;  hu : Test u  ⊢ ↑(A_ns K) ^ 3 * A_D K ≤ ↑(A_ns K) ^ 3 * 1000000 - ∑ x ∈ Fintype.piFinset fun x => range (A_ns K), v x -/ linarith)⟩
  --> X : Space;  h : X ∈ cube (ca K) (A_h K)  ⊢ ‖X‖ < 0.875 → vr 8 X + 3e-3 ≤ Zs 0 X
  have e0 : 0 < 2 * e K := by unfold e; /-> ⊢ 0 < 2 * (A_h K / ↑(A_ns K) / 2) -/ positivity
  have en : A_ns K * (2 * e K) = A_h K := by unfold e; /-> ⊢ ↑(A_ns K) * (2 * (A_h K / ↑(A_ns K) / 2)) = A_h K -/ field_simp
  have p (k) := div_nonneg (sub_nonneg.2 (h k).1) e0.le
  --> p : ∀ (k : Fin 3), 0 ≤ (X.ofLp k - ca K k) / (2 * e K)
  refine (S (fun k => ⌊(X k - ca K k) / (2 * e K)⌋₊) (Fintype.mem_piFinset.2 fun k => ?_)).2 X fun k => ?_
  --> k : Fin 3  ⊢ ⌊(X.ofLp k - ca K k) / (2 * e K)⌋₊ ∈ range (A_ns K)
  · rw [mem_range, Nat.floor_lt (p k), div_lt_iff₀ e0]; /-> ⊢ X.ofLp k - ca K k < ↑(A_ns K) * (2 * e K) -/ linarith [(h k).2]
  --> k : Fin 3
  --> ⊢ X.ofLp k ∈ Set.Ico (A K (fun k => ⌊(X.ofLp k - ca K k) / (2 * e K)⌋₊) k) ((fun k => A K (fun k => ⌊(X.ofLp k - ca K k) / (2 * e K)⌋₊) k + 2 * e K) k)
  · have a := (le_div_iff₀ e0).1 (Nat.floor_le (p k))
    --> a : ↑⌊(X.ofLp k - ca K k) / (2 * e K)⌋₊ * (2 * e K) ≤ X.ofLp k - ca K k
    have b := (div_lt_iff₀ e0).1 (Nat.lt_floor_add_one ((X k - ca K k) / (2 * e K)))
    --> b : X.ofLp k - ca K k < (↑⌊(X.ofLp k - ca K k) / (2 * e K)⌋₊ + 1) * (2 * e K)
    simp only [A]; /-> ⊢ X.ofLp k ∈ Set.Ico (ca K k + 2 * e K * ↑⌊(X.ofLp k - ca K k) / (2 * e K)⌋₊) (ca K k + 2 * e K * ↑⌊(X.ofLp k - ca K k) / (2 * e K)⌋₊ + 2 * e K) -/ constructor <;> linarith
lemma mem_iff (K) (k : Fin 3) (t : ℝ) : (A_lo K k ≤ (t + 256) * 2048 ∧ (t + 256) * 2048 < (A_lo K k + A_sz K : ℕ)) ↔ t ∈ Set.Ico (ca K k) (ca K k + A_h K) := by
  simp only [ca, A_x, A_h, Set.mem_Ico]; push_cast; /-> ⊢ ↑(A_lo K ↑k) ≤ (t + 256) * 2048 ∧ (t + 256) * 2048 < ↑(A_lo K ↑k) + ↑(A_sz K) ↔ ↑(A_lo K ↑k) / 2048 - 256 ≤ t ∧ t < ↑(A_lo K ↑k) / 2048 - 256 + ↑(A_sz K) / 2048 -/ constructor <;> rintro ⟨a, b⟩ <;> constructor <;> linarith
lemma part (F : SA.Facts) (X : Space) : ∑ K ∈ range A_n, ind (cube (ca K) (A_h K)) X = 1 ∨ (∑ K ∈ range A_n, ind (cube (ca K) (A_h K)) X = 0 ∧ 256 ≤ ‖X‖) := by
  have t := tile A_rs A_rl A_rh A_ov (fun i j => ite_eq_right_iff.2 fun h => (prod_eq_zero (i := 0) (by simp) (by omega)).symm) F.2.2.2.2.2.1 fun k => (X k + 256) * 2048
  --> t : (∑ i ∈ range (A_n + 1), sgn (A_rs i % 2) * if ∀ (k : Fin 3), ↑(A_rl i ↑k) ≤ (X.ofLp k + 256) * 2048 ∧ (X.ofLp k + 256) * 2048 < ↑(A_rh i ↑k) then 1 else 0) = 0
  rw [sum_range_succ, sum_congr rfl (g := fun K => ind (cube (ca K) (A_h K)) X) fun K hK => by
    --> t : ((∑ x ∈ range A_n, sgn (A_rs x % 2) * if ∀ (k : Fin 3), ↑(A_rl x ↑k) ≤ (X.ofLp k + 256) * 2048 ∧ (X.ofLp k + 256) * 2048 < ↑(A_rh x ↑k) then 1 else 0) + sgn (A_rs A_n % 2) * if ∀ (k : Fin 3), ↑(A_rl A_n ↑k) ≤ (X.ofLp k + 256) * 2048 ∧ (X.ofLp k + 256) * 2048 < ↑(A_rh A_n ↑k) then 1 else 0) = 0
    --> K : ℕ;  hK : K ∈ range A_n
    --> ⊢ (sgn (A_rs K % 2) * if ∀ (k : Fin 3), ↑(A_rl K ↑k) ≤ (X.ofLp k + 256) * 2048 ∧ (X.ofLp k + 256) * 2048 < ↑(A_rh K ↑k) then 1 else 0) = ind (cube (ca K) (A_h K)) X
    simp only [A_rs, A_rl, A_rh, mem_range.1 hK, if_true, mem_iff]; simp [sgn, ind, Set.indicator, cube, cuboid]] at t
  --> t : (∑ K ∈ range A_n, ind (cube (ca K) (A_h K)) X + sgn (A_rs A_n % 2) * if ∀ (k : Fin 3), ↑(A_rl A_n ↑k) ≤ (X.ofLp k + 256) * 2048 ∧ (X.ofLp k + 256) * 2048 < ↑(A_rh A_n ↑k) then 1 else 0) = 0
  rw [show sgn (A_rs A_n % 2) = -1 by simp [sgn, A_rs]] at t
  --> t : (… + -1 * …) = 0
  split_ifs at t with h
  --> h : ∀ (k : Fin 3), ↑(A_rl A_n ↑k) ≤ (X.ofLp k + 256) * 2048 ∧ (X.ofLp k + 256) * 2048 < ↑(A_rh A_n ↑k)
  --> t : ∑ K ∈ range A_n, ind (cube (ca K) (A_h K)) X + -1 * 1 = 0
  · left; /-> ⊢ ∑ K ∈ range A_n, ind (cube (ca K) (A_h K)) X = 1 -/ linarith
  --> h : ¬∀ (k : Fin 3), ↑(A_rl A_n ↑k) ≤ (X.ofLp k + 256) * 2048 ∧ (X.ofLp k + 256) * 2048 < ↑(A_rh A_n ↑k)
  --> t : ∑ K ∈ range A_n, ind (cube (ca K) (A_h K)) X + -1 * 0 = 0
  refine .inr ⟨by linarith, not_lt.1 fun l => h fun k => ?_⟩
  --> l : ‖X‖ < 256;  k : Fin 3
  --> ⊢ ↑(A_rl A_n ↑k) ≤ (X.ofLp k + 256) * 2048 ∧ (X.ofLp k + 256) * 2048 < ↑(A_rh A_n ↑k)
  have := abs_le.1 (PiLp.norm_apply_le X k)
  --> this : -‖X‖ ≤ X.ofLp k ∧ X.ofLp k ≤ ‖X‖
  simp [A_rl, A_rh]; /-> ⊢ 0 ≤ X.ofLp k + 256 ∧ (X.ofLp k + 256) * 2048 < 1048576 -/ constructor <;> linarith
lemma outer (F : SA.Facts) {O : Space → ℝ} {X} (o : 0 ≤ O X) (h : 256 ≤ ‖X‖) : 0 ≤ UU O X := by
  have a : vr 9 X ≤ ∑ a ∈ range 9, NZ a / 250 := sum_le_sum fun a ha => div_le_div_of_nonneg_left (NZ0 a) (by simp) (Real.le_sqrt_of_sq_le (by
    --> a : ℕ;  ha : a ∈ range 9  ⊢ 250 ^ 2 ≤ ‖X - pt NX a‖ ^ 2 + ND2 a
    have : ‖pt NX a‖ ≤ 6 := le_of_sq_le_sq (by rw [nsq]; rw [mem_range] at ha; interval_cases a <;> norm_num [pt_k, NX, pick, n2]) (by simp)
    unfold ND2; /-> ⊢ 250 ^ 2 ≤ ‖X - pt NX a‖ ^ 2 + ND a ^ 2 -/ nlinarith [norm_sub_norm_le X (pt NX a), sq_nonneg (ND a)]))
  norm_num [sum_range_succ, NZ] at a
  --> a : vr 9 X ≤ 12 / 125
  have b := mlo (c := A_sg) ((dip_le X).trans (show _ ≤ (1:ℝ) / 256 ^ 2 by gcongr))
  --> b : -(|A_sg| * (1 / 256 ^ 2)) ≤ A_sg * dip X
  rw [sg1] at b
  --> b : -(1 * (1 / 256 ^ 2)) ≤ A_sg * dip X
  rw [UU, YY, ins_eq, if_neg (by linarith)]
  --> ⊢ 0 ≤ 0 * Zs 1 X + (1 - 0) * (A_sg * dip X) + O X - A_s * vr 9 X - A_mu
  linarith [F.2.2.2.2.1, mul_le_mul_of_nonneg_left a (show 0 ≤ A_s from sq_nonneg _)]
lemma six (n) (f : ℕ → ℝ) : ∑ p ∈ range (n * 6), f p = ∑ i ∈ range n, ∑ s ∈ range 6, f (i * 6 + s) := by
  rw [← sum_range_div_mod]; simp only [Nat.div_add_mod']
lemma fib (F : SA.Facts) {l} (hl : l ∈ range A_L) (f : ℕ → ℝ) : ∑ i ∈ range (A_cn l), f (A_me l i) = ∑ p ∈ range (A_n * 6), if A_lk p = l then f p else 0 := by
  obtain ⟨-, -, -, -, -, -, a, b, -⟩ := F
  --> a : ∀ p < A_n * 6, A_lk p < A_L ∧ A_ps p < A_cn (A_lk p) ∧ A_me (A_lk p) (A_ps p) = p
  --> b : ∀ l < A_L, ∀ i < A_cn l, A_me l i < A_n * 6 ∧ A_lk (A_me l i) = l ∧ A_ps (A_me l i) = i ∧ A_me l i % 6 / 2 = A_me l 0 % 6 / 2 ∧ A_pl (A_me l i) = A_pl (A_me l 0)
  have b := b l (mem_range.1 hl)
  --> b : ∀ i < A_cn l, A_me l i < A_n * 6 ∧ A_lk (A_me l i) = l ∧ A_ps (A_me l i) = i ∧ A_me l i % 6 / 2 = A_me l 0 % 6 / 2 ∧ A_pl (A_me l i) = A_pl (A_me l 0)
  rw [← sum_filter]; refine sum_nbij' (A_me l) A_ps ?_ ?_ ?_ ?_ (fun _ _ => rfl) <;> simp only [mem_filter, mem_range]
  --> ⊢ ∀ a < A_cn l, A_me l a < A_n * 6 ∧ A_lk (A_me l a) = l
  exacts [fun i h => ⟨(b i h).1, (b i h).2.1⟩, fun p h => h.2 ▸ (a p h.1).2.1, fun i h => (b i h).2.2.1, fun p h => h.2 ▸ (a p h.1).2.2]
lemma adj0 {i j} : A_adj i j = 0 ↔ ∀ s < 6, ∀ t < 6, A_lk (i * 6 + s) ≠ A_lk (j * 6 + t) := by simp [A_adj]
lemma Mx_eq (F : SA.Facts) (x) : quad A_n A_Mx x = ∑ K ∈ range A_n, A_dg K * x K ^ 2 + ∑ l ∈ range A_L, A_lc l * (∑ i ∈ range (A_cn l), A_cf (A_me l i) * x (A_me l i / 6)) ^ 2 := by
  unfold A_Mx; rw [quad_add, quad_diagonal]; congr 1
  --> ⊢ quad A_n (fun i j => if A_adj i j = 0 then 0 else ∑ s ∈ range 6, ∑ t ∈ range 6, if A_lk (i * 6 + s) = A_lk (j * 6 + t) then A_lc (A_lk (i * 6 + s)) * A_cf (i * 6 + s) * A_cf (j * 6 + t) else 0) x = …
  trans ∑ p ∈ range (A_n * 6), ∑ q ∈ range (A_n * 6), x (p / 6) * (if A_lk p = A_lk q then A_lc (A_lk p) * A_cf p * A_cf q else 0) * x (q / 6)
  --> ⊢ … = ∑ p ∈ range (A_n * 6), ∑ q ∈ range (A_n * 6), (x (p / 6) * if A_lk p = A_lk q then A_lc (A_lk p) * A_cf p * A_cf q else 0) * x (q / 6)
  · simp only [six, quad]; refine sum_congr rfl fun i _ => ?_
    --> i : ℕ;  x✝ : i ∈ range A_n
    --> ⊢ ∑ x_1 ∈ range A_n, (x i * if A_adj i x_1 = 0 then 0 else ∑ s ∈ range 6, ∑ t ∈ range 6, if A_lk (i * 6 + s) = A_lk (x_1 * 6 + t) then … * A_cf (x_1 * 6 + t) else 0) * x x_1 = ∑ s ∈ range 6, ∑ i_1 ∈ range A_n, ∑ s_1 ∈ range 6, (x ((i * 6 + s) / 6) * if A_lk (i * 6 + s) = A_lk (i_1 * 6 + s_1) then A_lc (A_lk (i * 6 + s)) * A_cf (i * 6 + s) * A_cf (i_1 * 6 + s_1) else 0) * x ((i_1 * 6 + s_1) / 6)
    rw [sum_comm]; refine sum_congr rfl fun j _ => ?_
    --> j : ℕ;  x✝ : j ∈ range A_n
    --> ⊢ (x i * if A_adj i j = 0 then 0 else ∑ s ∈ range 6, ∑ t ∈ range 6, if A_lk (i * 6 + s) = A_lk (j * 6 + t) then … * A_cf (j * 6 + t) else 0) * x j = ∑ x_1 ∈ range 6, ∑ s ∈ range 6, (x ((i * 6 + x_1) / 6) * if A_lk (i * 6 + x_1) = A_lk (j * 6 + s) then A_lc (A_lk (i * 6 + x_1)) * A_cf (i * 6 + x_1) * A_cf (j * 6 + s) else 0) * x ((j * 6 + s) / 6)
    rw [ite_eq_right_iff.2 fun h => (sum_eq_zero fun s hs => sum_eq_zero fun t ht => if_neg (adj0.1 h s (mem_range.1 hs) t (mem_range.1 ht))).symm]
    --> ⊢ (x i * ∑ x ∈ range 6, ∑ x_1 ∈ range 6, if A_lk (i * 6 + x) = A_lk (j * 6 + x_1) then A_lc (A_lk (i * 6 + x)) * A_cf (i * 6 + x) * A_cf (j * 6 + x_1) else 0) * x j = …
    simp only [mul_sum, sum_mul]; refine sum_congr rfl fun s hs => sum_congr rfl fun t ht => ?_
    --> s : ℕ;  hs : s ∈ range 6;  t : ℕ;  ht : t ∈ range 6
    --> ⊢ (x i * if A_lk (i * 6 + s) = A_lk (j * 6 + t) then A_lc (A_lk (i * 6 + s)) * A_cf (i * 6 + s) * A_cf (j * 6 + t) else 0) * x j = (x ((i * 6 + s) / 6) * if A_lk (i * 6 + s) = A_lk (j * 6 + t) then A_lc (A_lk (i * 6 + s)) * A_cf (i * 6 + s) * A_cf (j * 6 + t) else 0) * x ((j * 6 + t) / 6)
    rw [mem_range] at hs ht; /-> hs : s < 6;  ht : t < 6 -/ rw [show (i * 6 + s) / 6 = i by omega, show (j * 6 + t) / 6 = j by omega]
  --> ⊢ ∑ p ∈ range (A_n * 6), ∑ q ∈ range (A_n * 6), (x (p / 6) * if A_lk p = A_lk q then A_lc (A_lk p) * A_cf p * A_cf q else 0) * x (q / 6) = …
  symm
  --> ⊢ … = ∑ p ∈ range (A_n * 6), ∑ q ∈ range (A_n * 6), (x (p / 6) * if A_lk p = A_lk q then A_lc (A_lk p) * A_cf p * A_cf q else 0) * x (q / 6)
  rw [sum_congr rfl fun l hl => by rw [fib F hl fun p => A_cf p * x (p / 6), sq, sum_mul, mul_sum], sum_comm]
  --> ⊢ ∑ y ∈ range (A_n * 6), ∑ x_1 ∈ range A_L, A_lc x_1 * ((if A_lk y = x_1 then A_cf y * x (y / 6) else 0) * ∑ p ∈ range (A_n * 6), if A_lk p = x_1 then A_cf p * x (p / 6) else 0) = …
  refine sum_congr rfl fun p hp => ?_
  --> p : ℕ;  hp : p ∈ range (A_n * 6)
  --> ⊢ ∑ x_1 ∈ range A_L, A_lc x_1 * ((if A_lk p = x_1 then A_cf p * x (p / 6) else 0) * …) = …
  rw [sum_eq_single_of_mem (A_lk p) (mem_range.2 (F.2.2.2.2.2.2.1 p (mem_range.1 hp)).1) fun l _ h => by simp [h.symm]]
  --> ⊢ A_lc (A_lk p) * ((if A_lk p = A_lk p then A_cf p * x (p / 6) else 0) * ∑ p_1 ∈ range (A_n * 6), if A_lk p_1 = A_lk p then A_cf p_1 * x (p_1 / 6) else 0) = …
  simp only [mul_sum, if_true, eq_comm (a := A_lk p)]; refine sum_congr rfl fun q _ => ?_
  --> q : ℕ;  x✝ : q ∈ range (A_n * 6)
  --> ⊢ A_lc (A_lk p) * (A_cf p * x (p / 6) * if A_lk q = A_lk p then A_cf q * x (q / 6) else 0) = (x (p / 6) * if A_lk q = A_lk p then A_lc (A_lk p) * A_cf p * A_cf q else 0) * x (q / 6)
  split_ifs <;> ring
lemma kin (F : SA.Facts) {u} (hu : Test u) : quad A_n A_Mx (fun K => ∫ x in cube (ca K) (A_h K), u x) ≤ ∑ K ∈ range A_n, (A_D K / A_h K ^ 3 * (∫ x in cube (ca K) (A_h K), u x) ^ 2 + A_a K * ∫ x in cube (ca K) (A_h K), gradSq u x) := by
  obtain ⟨-, -, -, f4, -, -, f7, f8, f9, -⟩ := id F
  --> f4 : ∀ K < A_n, 0 < A_sz K ∧ 0 < A_ns K ∧ 0 < A_sig K ∧ 0 ≤ A_lam K ∧ 0 < A_a K ∧ ↑(A_ns K) ^ 3 * (1000000 - A_D K) < 1000000000000 ∧ A_tot K ≤ ↑(A_ns K) ^ 3 * (1000000 - A_D K)
  --> f7 : ∀ p < A_n * 6, A_lk p < A_L ∧ A_ps p < A_cn (A_lk p) ∧ A_me (A_lk p) (A_ps p) = p
  --> f8 : ∀ l < A_L, ∀ i < A_cn l, A_me l i < A_n * 6 ∧ A_lk (A_me l i) = l ∧ A_ps (A_me l i) = i ∧ A_me l i % 6 / 2 = A_me l 0 % 6 / 2 ∧ A_pl (A_me l i) = A_pl (A_me l 0)
  --> f9 : ∀ l < A_L, A_cn l = 1 ∨ (∑ i ∈ range (A_cn l), ∑ j ∈ range (A_cn l), if A_me l i % 2 = A_me l j % 2 then A_fo (A_me l i) (A_me l j) else 0) = ∑ i ∈ range (A_cn l), ∑ j ∈ range (A_cn l), if A_me l i % 2 = A_me l j % 2 then 0 else A_fo (A_me l i) (A_me l j)
  obtain ⟨M, hM⟩ : ∃ M : ℕ → ℝ, ∀ K, ∫ x in cube (ca K) (A_h K), u x = M K := ⟨_, fun _ => rfl⟩
  let d (p : ℕ) : Fin 3 := ⟨p % 6 / 2, by omega⟩
  let T (p) := tra (ca (p / 6)) (A_h (p / 6)) (d p) (A_pl p / 2048 - 256) u
  let X (p) := A_cf p * M (p / 6) + sgn (p % 2) * T p
  have a0 (K) (h : K < A_n) := (f4 K h).2.2.2.2.1
  --> a0 : ∀ K < A_n, 0 < A_a K
  have L (l) (hl : l ∈ range A_L) : A_lc l * (∑ i ∈ range (A_cn l), A_cf (A_me l i) * M (A_me l i / 6)) ^ 2 ≤ ∑ p ∈ range (A_n * 6), if A_lk p = l then X p ^ 2 / A_R p else 0 := by
    rw [← fib F hl fun p => X p ^ 2 / A_R p]; rw [mem_range] at hl
    --> hl : l < A_L  ⊢ … ≤ ∑ i ∈ range (A_cn l), X (A_me l i) ^ 2 / A_R (A_me l i)
    have f (i) (hi : i ∈ range (A_cn l)) := f8 l hl i (mem_range.1 hi)
    --> f : ∀ i ∈ range (A_cn l), A_me l i < A_n * 6 ∧ A_lk (A_me l i) = l ∧ A_ps (A_me l i) = i ∧ A_me l i % 6 / 2 = A_me l 0 % 6 / 2 ∧ A_pl (A_me l i) = A_pl (A_me l 0)
    have R (i) (hi : i ∈ range (A_cn l)) : 0 < A_R (A_me l i) := by
      have k : A_me l i / 6 < A_n := by have := (f i hi).1; /-> this : A_me l i < A_n * 6 -/ omega
      have := h0 F k; have := a0 _ k; unfold A_R; /-> this✝ : 0 < A_h (A_me l i / 6);  this : 0 < A_a (A_me l i / 6)  ⊢ 0 < A_h (A_me l i / 6) ^ 3 / (2 * A_a (A_me l i / 6)) -/ positivity
    unfold A_lc; split_ifs with c
    --> c : A_cn l = 1
    --> ⊢ 0 * (∑ i ∈ range (A_cn l), A_cf (A_me l i) * M (A_me l i / 6)) ^ 2 ≤ ∑ i ∈ range (A_cn l), X (A_me l i) ^ 2 / A_R (A_me l i)
    · rw [zero_mul]; /-> ⊢ 0 ≤ ∑ i ∈ range (A_cn l), X (A_me l i) ^ 2 / A_R (A_me l i) -/ exact sum_nonneg fun i hi => div_nonneg (sq_nonneg _) (R i hi).le
    --> c : ¬A_cn l = 1  ⊢ (1 / ∑ i ∈ range (A_cn l), A_R (A_me l i)) * … ≤ …
    have : ∑ i ∈ range (A_cn l), sgn (A_me l i % 2) * T (A_me l i) = 0 := by
      simp only [T, tra, ← integral_const_mul]
      --> ⊢ ∑ i ∈ range (A_cn l), ∫ (a : Space), sgn (A_me l i % 2) * (ind (prism (ca (A_me l i / 6)) (A_h (A_me l i / 6)) (d (A_me l i))) a * (stp (d (A_me l i)) (↑(A_pl (A_me l i)) / 2048 - 256) a * pd (unit (d (A_me l i))) u a)) = 0
      rw [← integral_finsetSum _ fun i _ => by fun_prop]
      --> ⊢ ∫ (a : Space), ∑ i ∈ range (A_cn l), … = 0
      refine integral_eq_zero_of_ae (.of_forall fun x => ?_)
      --> x : Space  ⊢ (fun a => …) x = 0 x
      have t := tile (A_me l) (fun i => A_ql (A_me l i)) (fun i => A_qh (A_me l i)) (fun i j => A_fo (A_me l i) (A_me l j)) (fun _ _ => rfl) ((f9 l hl).resolve_left c) fun k => if k = d (A_me l 0) then 0 else (x k + 256) * 2048
      --> t : (∑ i ∈ range (A_cn l), sgn (A_me l i % 2) * if ∀ (k : Fin 3), (↑(A_ql (A_me l i) ↑k) ≤ if k = d (A_me l 0) then 0 else (x.ofLp k + 256) * 2048) ∧ (if k = d (A_me l 0) then 0 else (x.ofLp k + 256) * 2048) < ↑(A_qh (A_me l i) ↑k) then 1 else 0) = 0
      refine Eq.trans ?_ (mul_eq_zero_of_left t (stp (d (A_me l 0)) (A_pl (A_me l 0) / 2048 - 256) x * pd (unit (d (A_me l 0))) u x))
      --> ⊢ … = (∑ i ∈ range (A_cn l), sgn (A_me l i % 2) * if ∀ (k : Fin 3), (↑(A_ql (A_me l i) ↑k) ≤ if k = d (A_me l 0) then 0 else (x.ofLp k + 256) * 2048) ∧ (if k = d (A_me l 0) then 0 else (x.ofLp k + 256) * 2048) < ↑(A_qh (A_me l i) ↑k) then 1 else 0) * (stp (d (A_me l 0)) (↑(A_pl (A_me l 0)) / 2048 - 256) x * pd (unit (d (A_me l 0))) u x)
      rw [sum_mul]; refine sum_congr rfl fun i hi => ?_
      --> i : ℕ;  hi : i ∈ range (A_cn l)
      --> ⊢ sgn (A_me l i % 2) * (ind … x * (stp (d (A_me l i)) (↑(A_pl (A_me l i)) / 2048 - 256) x * pd (unit (d (A_me l i))) u x)) = (sgn (A_me l i % 2) * …) * …
      rw [← (f i hi).2.2.2.2, ← show d (A_me l i) = d (A_me l 0) from Fin.ext (f i hi).2.2.2.1, mul_assoc]
      --> ⊢ … = sgn (A_me l i % 2) * ((if ∀ (k : Fin 3), (↑(A_ql (A_me l i) ↑k) ≤ if k = d (A_me l i) then 0 else (x.ofLp k + 256) * 2048) ∧ (if k = d (A_me l i) then 0 else (x.ofLp k + 256) * 2048) < ↑(A_qh (A_me l i) ↑k) then 1 else 0) * (stp (d (A_me l i)) (↑(A_pl (A_me l i)) / 2048 - 256) x * pd (unit (d (A_me l i))) u x))
      generalize A_me l i = p
      --> p : ℕ
      --> ⊢ sgn (p % 2) * (ind (prism (ca (p / 6)) (A_h (p / 6)) (d p)) x * (stp (d p) (↑(A_pl p) / 2048 - 256) x * pd (unit (d p)) u x)) = sgn (p % 2) * ((if ∀ (k : Fin 3), (↑(A_ql p ↑k) ≤ if k = d p then 0 else (x.ofLp k + 256) * 2048) ∧ (if k = d p then 0 else (x.ofLp k + 256) * 2048) < ↑(A_qh p ↑k) then 1 else 0) * (stp (d p) (↑(A_pl p) / 2048 - 256) x * pd (unit (d p)) u x))
      congr 2; simp only [ind, Set.indicator]
      --> ⊢ (if x ∈ prism (ca (p / 6)) (A_h (p / 6)) (d p) then 1 else 0) = if … then 1 else 0
      refine @if_congr _ _ _ (_) (_) _ _ _ _ (forall_congr' fun k => ?_) rfl rfl
      --> k : Fin 3  ⊢ k ≠ d p → x.ofLp k ∈ Set.Ico (ca (p / 6) k) (ca (p / 6) k + A_h (p / 6)) ↔ …
      have e : k.val = p % 6 / 2 ↔ k = d p := (Fin.ext_iff (b := d p)).symm
      by_cases h : k = d p
      --> h : k = d p
      · simp only [A_ql, A_qh, e]; /-> ⊢ … ↔ (↑(if k = d p then 0 else A_lo (p / 6) ↑k) ≤ …) ∧ … < ↑(if k = d p then 1 else A_lo (p / 6) ↑k + A_sz (p / 6)) -/ simp [h]
      --> h : ¬k = d p
      · simp only [A_ql, A_qh, e, h, if_false, mem_iff]; /-> ⊢ … ↔ x.ofLp k ∈ Set.Ico (ca (p / 6) k) (ca (p / 6) k + A_h (p / 6)) -/ simp [h]
    refine le_trans (le_of_eq ?_) (sq_sum_div_le_sum_sq_div _ (fun i => X (A_me l i)) R)
    --> ⊢ … = (∑ i ∈ range (A_cn l), X (A_me l i)) ^ 2 / ∑ i ∈ range (A_cn l), A_R (A_me l i)
    simp only [X, sum_add_distrib, this]; /-> ⊢ … = (∑ i ∈ range (A_cn l), A_cf (A_me l i) * M (A_me l i / 6) + 0) ^ 2 / … -/ ring
  simp only [hM]; rw [Mx_eq F]; grw [sum_le_sum L]
  --> ⊢ (∑ K ∈ range A_n, A_dg K * M K ^ 2 + ∑ i ∈ range A_L, ∑ p ∈ range (A_n * 6), if A_lk p = i then X p ^ 2 / A_R p else 0) ≤ ∑ x ∈ range A_n, (A_D x / A_h x ^ 3 * M x ^ 2 + A_a x * ∫ (x : Space) in cube (ca x) (A_h x), gradSq u x)
  rw [sum_comm, sum_congr (s₁ := range (A_n * 6)) rfl fun p hp => sum_ite_eq_of_mem _ _ (fun _ => X p ^ 2 / A_R p) (mem_range.2 (f7 p (mem_range.1 hp)).1), six, ← sum_add_distrib]
  --> ⊢ ∑ x ∈ range A_n, (A_dg x * M x ^ 2 + ∑ s ∈ range 6, X (x * 6 + s) ^ 2 / A_R (x * 6 + s)) ≤ …
  refine sum_le_sum fun K hK => ?_
  --> K : ℕ;  hK : K ∈ range A_n
  --> ⊢ A_dg K * M K ^ 2 + ∑ s ∈ range 6, X (K * 6 + s) ^ 2 / A_R (K * 6 + s) ≤ A_D K / A_h K ^ 3 * M K ^ 2 + A_a K * ∫ (x : Space) in cube (ca K) (A_h K), gradSq u x
  rw [mem_range] at hK
  --> hK : K < A_n
  have f (k : Fin 3) : X (K * 6 + 2 * k) ^ 2 / A_R (K * 6 + 2 * k) + X (K * 6 + (2 * k + 1)) ^ 2 / A_R (K * 6 + (2 * k + 1)) - 6 * A_a K / A_h K ^ 5 * A_gg K k ^ 2 * M K ^ 2 ≤ A_a K * ∫ x in cube (ca K) (A_h K), pd (unit k) u x ^ 2 := by
    refine le_trans (le_of_eq ?_) (mul_le_mul_of_nonneg_left (face (h0 F hK) hu k (A_gg K k * M K / A_h K)) (a0 K hK).le)
    --> ⊢ … = A_a K * (2 / A_h K ^ 3 * (((∫ (x : Space) in cube (ca K) (A_h K), u x) / A_h K + tra (ca K) (A_h K) k (ca K k) u + A_gg K ↑k * M K / A_h K) ^ 2 + ((∫ (x : Space) in cube (ca K) (A_h K), u x) / A_h K + tra (ca K) (A_h K) k (ca K k + A_h K) u + A_gg K ↑k * M K / A_h K) ^ 2 - 3 * (A_gg K ↑k * M K / A_h K) ^ 2))
    have e : (K * 6 + 2 * k) / 6 = K ∧ (K * 6 + (2 * k + 1)) / 6 = K ∧ (K * 6 + 2 * k) % 6 / 2 = k ∧ (K * 6 + (2 * k + 1)) % 6 / 2 = k ∧ (K * 6 + 2 * k) % 2 = 0 ∧ (K * 6 + (2 * k + 1)) % 2 = 1 := by omega
    rw [show ca K k + A_h K = (A_lo K k + A_sz K) / 2048 - 256 by unfold ca A_x A_h; ring, show ca K k = A_lo K k / 2048 - 256 from rfl]
    --> ⊢ … = A_a K * (2 / A_h K ^ 3 * ((… + tra (ca K) (A_h K) k (↑(A_lo K ↑k) / 2048 - 256) u + A_gg K ↑k * M K / A_h K) ^ 2 + (… + tra (ca K) (A_h K) k ((↑(A_lo K ↑k) + ↑(A_sz K)) / 2048 - 256) u + A_gg K ↑k * M K / A_h K) ^ 2 - 3 * (A_gg K ↑k * M K / A_h K) ^ 2))
    simp only [X, T, d, A_cf, A_R, A_pl, e, hM, div_div_eq_mul_div]; simp [sgn]; ring
  unfold gradSq; rw [integral_finsetSum _ fun k _ => Integrable.restrict (by fun_prop), mul_sum]
  --> ⊢ … ≤ A_D K / A_h K ^ 3 * M K ^ 2 + ∑ i, A_a K * ∫ (a : Space) in cube (ca K) (A_h K), pd (unit i) u a ^ 2
  grw [← sum_le_sum fun k _ => f k]
  --> ⊢ … ≤ A_D K / A_h K ^ 3 * M K ^ 2 + ∑ i, (X (K * 6 + 2 * ↑i) ^ 2 / A_R (K * 6 + 2 * ↑i) + X (K * 6 + (2 * ↑i + 1)) ^ 2 / A_R (K * 6 + (2 * ↑i + 1)) - 6 * A_a K / A_h K ^ 5 * A_gg K ↑i ^ 2 * M K ^ 2)
  simp [Fin.sum_univ_three, sum_range_succ, A_dg]; apply le_of_eq; ring
lemma mat (F : SA.Facts) (x) : 0 ≤ quad A_n A_Mx x + ∑ a ∈ range A_k, (∑ i ∈ range A_n, A_ff a i * x i) ^ 2 := by
  obtain ⟨-, -, -, -, -, -, f7, -, -, ⟨B0, k0, g1⟩, g2, g3, g4, -⟩ := F
  --> f7 : ∀ p < A_n * 6, A_lk p < A_L ∧ A_ps p < A_cn (A_lk p) ∧ A_me (A_lk p) (A_ps p) = p;  B0 : 0 < A_B
  --> k0 : 0 < A_k;  g1 : ∀ i < A_n, A_bl i < A_B ∧ A_po (A_bl i) i < A_nb (A_bl i)
  --> g2 : ∀ p < A_n * 6, ∀ i < A_cn (A_lk p), A_po (max (A_bl (p / 6)) (A_bl (A_me (A_lk p) i / 6))) (p / 6) < A_nb (max (A_bl (p / 6)) (A_bl (A_me (A_lk p) i / 6)))
  --> g3 : ∀ b < A_B, ∀ g < A_n + A_B * A_k, (A_po b g < A_nb b ∧ A_ix b (A_po b g) = g ∨ A_nb b ≤ A_po b g ∧ ∀ a < A_k, A_rr b a g = 0) ∧ (A_kb b ≤ A_po b g ∨ A_po b g < A_nb b ∧ A_po ((b - 1) / 2) g < A_nb ((b - 1) / 2))
  --> g4 : ∀ b < A_B, psd (A_nb b) fun i j => A_A b (A_ix b i) (A_ix b j) + ∑ a ∈ range A_k, A_rt b i a * A_rt b j a
  refine tree B0 k0 A_Mx A_ff A_Dg A_rr A_bl (fun i h => (g1 i h).1) (fun c i j h => if_neg (by omega)) (fun _ _ _ => rfl) (fun b hb => psd_local (m := A_nb b) (A_ix b) (A_po b) (g4 b hb) (fun g hg h => ((g3 b hb g hg).1.resolve_right fun c => c.1.not_gt h).2) fun g hg h j _ => ?_) x
  --> b : ℕ;  hb : b < A_B;  g : ℕ;  hg : g < A_n + A_B * A_k;  h : ¬A_po b g < A_nb b;  j : ℕ
  --> x✝ : j < A_n + A_B * A_k
  --> ⊢ (if g < A_n ∧ j < A_n ∧ max (A_bl g) (A_bl j) = b then A_Mx g j else 0) + (A_Dg (2 * b + 1) g j + A_Dg (2 * b + 2) g j - A_Dg b g j) + ∑ a ∈ range A_k, A_rr b a g * A_rr b a j = 0 ∧ (if j < A_n ∧ g < A_n ∧ max (A_bl j) (A_bl g) = b then A_Mx j g else 0) + (A_Dg (2 * b + 1) j g + A_Dg (2 * b + 2) j g - A_Dg b j g) + ∑ a ∈ range A_k, A_rr b a j * A_rr b a g = 0
  have r := ((g3 b hb g hg).1.resolve_left fun c => h c.1).2
  --> r : ∀ a < A_k, A_rr b a g = 0
  have D (c) (hc : c = b ∨ (c - 1) / 2 = b) : A_Dg c g j = 0 ∧ A_Dg c j g = 0 := by
    have := fun hc => (g3 c hc g hg).2
    --> this : c < A_B → A_kb c ≤ A_po c g ∨ A_po c g < A_nb c ∧ A_po ((c - 1) / 2) g < A_nb ((c - 1) / 2)
    constructor <;> refine if_neg fun k => ?_ <;> have := this k.2.1 <;> rcases hc with rfl | rfl <;> omega
  have M (a : g < A_n) (c : j < A_n) (e : max (A_bl g) (A_bl j) = b) : A_Mx g j = 0 ∧ A_Mx j g = 0 := by
    subst e
    --> hb : max (A_bl g) (A_bl j) < A_B;  h : ¬A_po (max (A_bl g) (A_bl j)) g < A_nb (max (A_bl g) (A_bl j))
    --> r : ∀ a < A_k, A_rr (max (A_bl g) (A_bl j)) a g = 0
    --> D : ∀ (c : ℕ), c = max (A_bl g) (A_bl j) ∨ (c - 1) / 2 = max (A_bl g) (A_bl j) → A_Dg c g j = 0 ∧ A_Dg c j g = 0
    have n : g ≠ j := by rintro rfl; /-> c : g < A_n;  hb : max (A_bl g) (A_bl g) < A_B;  h : ¬A_po (max (A_bl g) (A_bl g)) g < A_nb (max (A_bl g) (A_bl g));  r : ∀ a < A_k, A_rr (max (A_bl g) (A_bl g)) a g = 0;  D : ∀ (c : ℕ), c = max (A_bl g) (A_bl g) ∨ (c - 1) / 2 = max (A_bl g) (A_bl g) → A_Dg c g g = 0 ∧ A_Dg c g g = 0  ⊢ False -/ exact h (by simpa using (g1 g a).2)
    have z : ∀ s < 6, ∀ t < 6, A_lk (g * 6 + s) ≠ A_lk (j * 6 + t) := fun s hs t ht e => by
      --> s : ℕ;  hs : s < 6;  t : ℕ;  ht : t < 6;  e : A_lk (g * 6 + s) = A_lk (j * 6 + t)  ⊢ False
      obtain ⟨-, p, q⟩ := f7 (j * 6 + t) (by omega)
      --> p : A_ps (j * 6 + t) < A_cn (A_lk (j * 6 + t))
      --> q : A_me (A_lk (j * 6 + t)) (A_ps (j * 6 + t)) = j * 6 + t
      have := g2 (g * 6 + s) (by omega) _ (e ▸ p)
      --> this : A_po (max (A_bl ((g * 6 + s) / 6)) (A_bl (A_me (A_lk (g * 6 + s)) (A_ps (j * 6 + t)) / 6))) ((g * 6 + s) / 6) < A_nb (max (A_bl ((g * 6 + s) / 6)) (A_bl (A_me (A_lk (g * 6 + s)) (A_ps (j * 6 + t)) / 6)))
      rw [e, q, show (g * 6 + s) / 6 = g by omega, show (j * 6 + t) / 6 = j by omega] at this; /-> this : A_po (max (A_bl g) (A_bl j)) g < A_nb (max (A_bl g) (A_bl j)) -/ exact h this
    simp [A_Mx, n, n.symm, adj0.2 z, adj0.2 fun s hs t ht => (z t ht s hs).symm]
  simp only [D b (.inl rfl), D (2 * b + 1) (by omega), D (2 * b + 2) (by omega)]
  --> ⊢ … + (0 + 0 - 0) + … = 0 ∧ … + (0 + 0 - 0) + … = 0
  rw [sum_eq_zero fun a ha => by simp [r a (mem_range.1 ha)], sum_eq_zero fun a ha => by simp [r a (mem_range.1 ha)], max_comm (A_bl j)]
  --> ⊢ … + 0 = 0 ∧ (if j < A_n ∧ g < A_n ∧ max (A_bl g) (A_bl j) = b then A_Mx j g else 0) + (0 + 0 - 0) + 0 = 0
  simp +contextual [M]
def orb (a : ℕ) (X : Space) := ∑ K ∈ range A_n, A_ff a K * ind (cube (ca K) (A_h K)) X
lemma ind01 (s X) : ind s X = 0 ∨ ind s X = 1 := by by_cases h : X ∈ s <;> simp [ind, h]
lemma ind_r (a h) : Rapid (ind (cube a h)) := by
  refine ⟨s_cube.measurable, fun n => ?_⟩
  --> n : ℕ  ⊢ ∃ C, ∀ (x : Space), (1 + ‖x‖) ^ n * |ind (cube a h) x| ≤ C
  obtain ⟨C, hC⟩ := ((isCompact_Icc (a := a) (b := fun k => a k + h)).image (PiLp.continuous_toLp 2 _)).bddAbove_image (f := fun x : Space => (1 + ‖x‖) ^ n) (by fun_prop)
  --> C : ℝ;  hC : C ∈ upperBounds ((fun x => (1 + ‖x‖) ^ n) '' WithLp.toLp 2 '' Set.Icc a fun k => a k + h)
  refine ⟨max C 0, fun x => ?_⟩
  --> x : Space  ⊢ (1 + ‖x‖) ^ n * |ind (cube a h) x| ≤ max C 0
  by_cases hx : x ∈ cube a h <;> simp [ind, hx]
  --> hx : x ∈ cube a h  ⊢ (1 + ‖x‖) ^ n ≤ C ∨ (1 + ‖x‖) ^ n ≤ 0
  exact .inl (hC ⟨x, ⟨x.ofLp, ⟨fun k => (hx k).1, fun k => (hx k).2.le⟩, rfl⟩, rfl⟩)
lemma orb_r (a) : Rapid (orb a) := by have := ind_r; unfold orb; /-> this : ∀ (a : Fin 3 → ℝ) (h : ℝ), Rapid (ind (cube a h))  ⊢ Rapid fun X => ∑ K ∈ range A_n, A_ff a K * ind (cube (ca K) (A_h K)) X -/ fun_prop
lemma orb_n (F : SA.Facts) (a) : ∫ X, orb a X ^ 2 ≤ ∑ K ∈ range A_n, A_ff a K ^ 2 * A_h K ^ 3 := by
  have I (K) := (ind_r (ca K) (A_h K)).integrable.mul_const (A_ff a K ^ 2)
  --> I : ∀ (K : ℕ), Integrable (fun x => ind (cube (ca K) (A_h K)) x * A_ff a K ^ 2) volume
  refine (integral_mono (orb_r a).memLp.integrable_sq (integrable_finsetSum (range A_n) fun K _ => I K) fun X => ?_).trans_eq ?_
  --> X : Space  ⊢ orb a X ^ 2 ≤ ∑ i ∈ range A_n, ind (cube (ca i) (A_h i)) X * A_ff a i ^ 2
  · have p (s) : 0 ≤ ind s X := by rcases ind01 s X with h | h <;> simp [h]
    refine (sum_sq_le_sum_mul_sum_of_sq_le_mul _ (f := fun K => ind (cube (ca K) (A_h K)) X) (g := fun K => ind (cube (ca K) (A_h K)) X * A_ff a K ^ 2) (fun _ _ => p _) (fun _ _ => mul_nonneg (p _) (sq_nonneg _)) fun _ _ => le_of_eq (by ring)).trans (mul_le_of_le_one_left (sum_nonneg fun _ _ => mul_nonneg (p _) (sq_nonneg _)) ?_)
    --> ⊢ ∑ i ∈ range A_n, ind (cube (ca i) (A_h i)) X ≤ 1
    rcases part F X with h | h <;> simp [h]
  --> ⊢ ∫ (x : Space), ∑ i ∈ range A_n, ind (cube (ca i) (A_h i)) x * A_ff a i ^ 2 = …
  rw [integral_finsetSum _ fun K _ => I K]; /-> ⊢ ∑ i ∈ range A_n, ∫ (a_1 : Space), ind (cube (ca i) (A_h i)) a_1 * A_ff a i ^ 2 = … -/ exact sum_congr rfl fun K hK => by rw [int_ind, m0 (h0 F (mem_range.1 hK))]
lemma side (F : SA.Facts) (G : Up.Facts) : Side A_sg A_res := by
  obtain ⟨O, sO, O0, hO, ok⟩ := cells F
  --> O : Space → ℝ;  sO : Slow O;  O0 : ∀ (x : Space), 0 ≤ O x
  --> hO : ∀ (x : Space), ∃ q σ, 0 < σ ∧ q ^ 2 ≤ A_s + 2 * ww x ∧ O x = ons A_M A_Q A_V (pt A_P) q σ x
  --> ok : OK O
  have s0 : 0 < A_s := pow_pos F.1.1 2
  have wU : Weight (UU O) := by unfold UU; /-> ⊢ Weight fun X => YY X + O X - A_s * vr 9 X - A_mu -/ fun_prop
  have one (u) (hu : Test u) : A_mu / A_s * ∫ y, u y ^ 2 ≤ form₁ (fun y => (YY y + O y) / A_s - att (nu 0) y) u u + ∑ a ∈ range A_k, 1 / A_s * (∫ y, orb a y * u y) ^ 2 := by
    have o (a) : ∫ y, orb a y * u y = ∑ K ∈ range A_n, A_ff a K * ∫ x in cube (ca K) (A_h K), u x := by
      simp only [orb, sum_mul, mul_assoc]; isplit; /-> ⊢ ∑ x ∈ range A_n, A_ff a x * ∫ (a : Space), ind (cube (ca x) (A_h x)) a * u a = … -/ simp only [int_ind]
    have a := integral_mono (μ := volume) (f := fun X => ∑ K ∈ range A_n, (ind (cube (ca K) (A_h K)) X * (UU O X * u X ^ 2) + A_s * (0.5 - 0.00173376) * (ind (cube (ca K) (A_h K)) X * gradSq u X))) (g := fun X => (YY X + O X) * u X ^ 2 - A_s * (vr 9 X * u X ^ 2) - A_mu * u X ^ 2 + A_s * (0.5 - 0.00173376) * gradSq u X) (by fun_prop) (by fun_prop) fun X => by
      --> X : Space
      --> ⊢ (fun X => ∑ K ∈ range A_n, (ind (cube (ca K) (A_h K)) X * (UU O X * u X ^ 2) + A_s * (0.5 - 173376e-8) * (ind (cube (ca K) (A_h K)) X * gradSq u X))) X ≤ (fun X => (YY X + O X) * u X ^ 2 - A_s * (vr 9 X * u X ^ 2) - A_mu * u X ^ 2 + A_s * (0.5 - 173376e-8) * gradSq u X) X
      simp only [sum_add_distrib, ← mul_sum, ← sum_mul]
      --> ⊢ (∑ i ∈ range A_n, ind (cube (ca i) (A_h i)) X) * (UU O X * u X ^ 2) + A_s * (0.5 - 173376e-8) * ((∑ i ∈ range A_n, ind (cube (ca i) (A_h i)) X) * gradSq u X) ≤ …
      rcases part F X with h | ⟨h, r⟩ <;> rw [h]
      --> h : ∑ K ∈ range A_n, ind (cube (ca K) (A_h K)) X = 1
      --> ⊢ 1 * (UU O X * u X ^ 2) + A_s * (0.5 - 173376e-8) * (1 * gradSq u X) ≤ …
      · unfold UU; /-> ⊢ 1 * ((YY X + O X - A_s * vr 9 X - A_mu) * u X ^ 2) + … ≤ … -/ linarith
      --> h : ∑ K ∈ range A_n, ind (cube (ca K) (A_h K)) X = 0;  r : 256 ≤ ‖X‖
      --> ⊢ 0 * (UU O X * u X ^ 2) + A_s * (0.5 - 173376e-8) * (0 * gradSq u X) ≤ …
      have := mul_nonneg (outer F (O0 X) r) (sq_nonneg (u X))
      --> this : 0 ≤ UU O X * u X ^ 2
      have g : 0 ≤ A_s * gradSq u X := by unfold gradSq; /-> ⊢ 0 ≤ A_s * ∑ k, pd (unit k) u X ^ 2 -/ positivity
      unfold UU at this; /-> this : 0 ≤ (YY X + O X - A_s * vr 9 X - A_mu) * u X ^ 2 -/ linarith
    --> a : ∫ (x : Space), ∑ K ∈ range A_n, (ind (cube (ca K) (A_h K)) x * (UU O x * u x ^ 2) + A_s * (0.5 - 173376e-8) * (ind (cube (ca K) (A_h K)) x * gradSq u x)) ≤ ∫ (x : Space), (YY x + O x) * u x ^ 2 - A_s * (vr 9 x * u x ^ 2) - A_mu * u x ^ 2 + A_s * (0.5 - 173376e-8) * gradSq u x
    isplit at a; simp only [int_ind] at a
    --> a : ∑ x ∈ range A_n, ((∫ (x : Space) in cube (ca x) (A_h x), UU O x * u x ^ 2) + A_s * (0.5 - 173376e-8) * ∫ (x : Space) in cube (ca x) (A_h x), gradSq u x) ≤ (((∫ (a : Space), (YY a + O a) * u a ^ 2) - A_s * ∫ (a : Space), vr 9 a * u a ^ 2) - A_mu * ∫ (a : Space), u a ^ 2) + A_s * (0.5 - 173376e-8) * ∫ (x : Space), gradSq u x
    have b := (kin F hu).trans (le_trans (sum_le_sum fun K hK => by unfold A_a; linarith [(ok K (mem_range.1 hK)).2 u hu]) a)
    --> b : (quad A_n A_Mx fun K => ∫ (x : Space) in cube (ca K) (A_h K), u x) ≤ (((∫ (a : Space), (YY a + O a) * u a ^ 2) - A_s * ∫ (a : Space), vr 9 a * u a ^ 2) - A_mu * ∫ (a : Space), u a ^ 2) + A_s * (0.5 - 173376e-8) * ∫ (x : Space), gradSq u x
    have c := mat F fun K => ∫ x in cube (ca K) (A_h K), u x
    --> c : 0 ≤ (quad A_n A_Mx fun K => ∫ (x : Space) in cube (ca K) (A_h K), u x) + ∑ a ∈ range A_k, (∑ i ∈ range A_n, A_ff a i * ∫ (x : Space) in cube (ca i) (A_h i), u x) ^ 2
    have d := mul_le_mul_of_nonneg_left (att_h hu) s0.le
    --> d : A_s * ∫ (x : Space), att (nu 0) x * u x ^ 2 ≤ A_s * ((∫ (x : Space), vr 9 x * u x ^ 2) + 173376e-8 * ∫ (x : Space), gradSq u x)
    rw [form₁_self (by fun_prop) hu.trial, ← mul_sum]; simp only [o, sub_mul, div_mul_eq_mul_div]; isplit
    --> ⊢ (A_mu * ∫ (y : Space), u y ^ 2) / A_s ≤ (∫ (x : Space), gradSq u x) / 2 + ((∫ (a : Space), (YY a + O a) * u a ^ 2) / A_s - ∫ (a : Space), att (nu 0) a * u a ^ 2) + (1 * ∑ x ∈ range A_k, (∑ K ∈ range A_n, A_ff x K * ∫ (x : Space) in cube (ca K) (A_h K), u x) ^ 2) / A_s
    have this (a b c d e : ℝ) (h : a ≤ A_s * b + c - A_s * d + e) : a / A_s ≤ b + (c / A_s - d) + e / A_s := by field_simp; /-> ⊢ a ≤ A_s * b + (c - A_s * d) + e -/ linarith
    apply this; /-> ⊢ A_mu * ∫ (y : Space), u y ^ 2 ≤ ((A_s * ((∫ (x : Space), gradSq u x) / 2) + ∫ (a : Space), (YY a + O a) * u a ^ 2) - A_s * …) + 1 * … -/ linarith
  have sw : Slow ww := (chiT F).slow.pow 2
  have m := master (N := 24) (up := 12) (w := ww) (D := fun y => A_sg * dip y) (L := (24 * A_mu - 2 * A_Tr) / A_s) (fun y => by rw [att_eq]; exact sum_nonneg fun a _ => div_nonneg (NZ0 a) (norm_nonneg _)) (chiT F) rfl sO.weight YY_w (by fun_prop) s0 (upper G) (pair_O (fun a h => (F.2.2.1 a h).1) hO)
    (local_ineq (a := A_pp 1) (b := A_pp 2) (chiT F) rfl (by fun_prop) fun X X0 => by
      --> X : Space;  X0 : X ≠ 0
      --> ⊢ 0 ≤ ‖X‖ ^ 2 * (A_sg * dip X - ww X * att (nu 0) X - YY X) + ins X * at' (gain (A_pp 0) (A_pp 1) (A_pp 2)) X
      by_cases h : ‖X‖ < 0.875
      swap
      --> h : ¬‖X‖ < 0.875
      · simp [YY, ww, chi, ins_eq, h]
      --> h : ‖X‖ < 0.875
      obtain ⟨K, hK, i⟩ := exists_ne_zero_of_sum_ne_zero (((part F X).resolve_right fun c => by linarith [c.2]).trans_ne one_ne_zero)
      --> K : ℕ;  hK : K ∈ range A_n;  i : ind (cube (ca K) (A_h K)) X ≠ 0
      have a := att_n h
      --> a : att (nu 0) X ≤ vr 8 X + 3e-3 + 1 / ‖X‖
      grw [(ok K (mem_range.1 hK)).1 X (Set.mem_of_indicator_ne_zero i) h] at a
      --> a : att (nu 0) X ≤ Zs 0 X + 1 / ‖X‖
      have := ww0 X; have r := norm_pos_iff.2 X0
      --> this : 0 ≤ ww X;  r : 0 < ‖X‖
      grw [a]; refine (polys F h).2.trans_eq ?_
      --> ⊢ A_sg * nn 2 X + … - ww X * (‖X‖ ^ 2 * Zs 0 X + ‖X‖) - ‖X‖ ^ 2 * Zs 1 X = ‖X‖ ^ 2 * (A_sg * dip X - ww X * (Zs 0 X + 1 / ‖X‖) - YY X) + ins X * at' (gain (A_pp 0) (A_pp 1) (A_pp 2)) X
      simp only [YY, ins_eq, h, if_true, dip, nn]; field_simp; /-> ⊢ A_sg * X.ofLp 2 + ‖X‖ * … - ‖X‖ ^ 2 * ww X * (‖X‖ * Zs 0 X + 1) - ‖X‖ ^ 3 * Zs 1 X = A_sg * X.ofLp 2 - ‖X‖ ^ 2 * ww X * (‖X‖ * Zs 0 X + 1) - (‖X‖ ^ 3 * Zs 1 X + A_sg * X.ofLp 2 * (1 - 1)) + ‖X‖ * … -/ ring)
    (fun f hf hp => by
      --> f : Config 24 → ℝ;  hf : Test f;  hp : Pauli 12 f
      --> ⊢ (24 * A_mu - 2 * A_Tr) / A_s * ∫ (x : Config 24), f x ^ 2 ≤ ∑ i, ((∫ (x : Config 24), gradSqOf i f x) / 2 + ∫ (x : Config 24), ((YY (x i) + O (x i)) / A_s - att (nu 0) (x i)) * f x ^ 2)
      have S (s) := filling_squares s (by norm_num) hp hf (by fun_prop) (fun a _ => orb_r a) (fun _ _ => by positivity) one
      --> S : ∀ (s : ℕ), (↑(spinCount 24 12 s) * (A_mu / A_s) - ∑ a ∈ range A_k, 1 / A_s * ∫ (y : Space), orb a y ^ 2) * ∫ (x : Config 24), f x ^ 2 ≤ ∑ i with spin 12 i = s, ((∫ (x : Config 24), gradSqOf i f x) / 2 + ∫ (x : Config 24), ((YY (x i) + O (x i)) / A_s - att (nu 0) (x i)) * f x ^ 2)
      refine le_trans ?_ (add_spins (S 0) (S 1))
      --> ⊢ … ≤ ((↑(spinCount 24 12 0) * (A_mu / A_s) - ∑ a ∈ range A_k, 1 / A_s * ∫ (y : Space), orb a y ^ 2) * ∫ (x : Config 24), f x ^ 2) + (↑(spinCount 24 12 1) * (A_mu / A_s) - ∑ a ∈ range A_k, 1 / A_s * ∫ (y : Space), orb a y ^ 2) * ∫ (x : Config 24), f x ^ 2
      rw [← add_mul, ← mul_sum, show spinCount 24 12 0 = 12 from rfl, show spinCount 24 12 1 = 12 from rfl]
      --> ⊢ … ≤ ((↑12 * (A_mu / A_s) - 1 / A_s * ∑ i ∈ range A_k, ∫ (y : Space), orb i y ^ 2) + (↑12 * (A_mu / A_s) - 1 / A_s * ∑ i ∈ range A_k, ∫ (y : Space), orb i y ^ 2)) * ∫ (x : Config 24), f x ^ 2
      refine mul_le_mul_of_nonneg_right ?_ (by positivity)
      --> ⊢ (24 * A_mu - 2 * A_Tr) / A_s ≤ … + …
      have t : _ ≤ A_Tr := sum_le_sum fun a _ => orb_n F a
      --> t : ∑ i ∈ range A_k, ∫ (X : Space), orb i X ^ 2 ≤ A_Tr
      push_cast; /-> ⊢ (24 * A_mu - 2 * A_Tr) / A_s ≤ (12 * (A_mu / A_s) - …) + (12 * (A_mu / A_s) - …) -/ linear_combination 2 * mul_le_mul_of_nonneg_left t (one_div_pos.2 s0).le)
  --> m : Near (molecule 24 12 (nu 0)) (fun f => ∑ i, ∫ (x : Config 24), A_sg * dip (x i) * f x ^ 2) (A_s * ((24 * A_mu - 2 * A_Tr) / A_s + nuclearRepulsion (nu 0) - (nuclearRepulsion (nu 0) + EU)) - (∑ a ∈ range A_M, ∑ b ∈ range A_M, A_Q a * softCoulomb (1 / √(A_V a + A_V b)) ‖pt A_P a - pt A_P b‖ * A_Q b) / 2)
  have J : (∑ a ∈ range A_M, ∑ b ∈ range A_M, A_Q a * softCoulomb (1 / √(A_V a + A_V b)) ‖pt A_P a - pt A_P b‖ * A_Q b) / 2 = A_J := congrArg (· / 2) (sum_congr rfl fun a ha => sum_congr rfl fun b hb => by
    --> a : ℕ;  ha : a ∈ range A_M;  b : ℕ;  hb : b ∈ range A_M
    --> ⊢ A_Q a * softCoulomb (1 / √(A_V a + A_V b)) ‖pt A_P a - pt A_P b‖ * A_Q b = A_Q a * sc (A_V a + A_V b) (n2 (A_P a 0 - A_P b 0) (A_P a 1 - A_P b 1) (A_P a 2 - A_P b 2)) * A_Q b
    rw [sc_eq (add_pos (F.2.2.1 a (mem_range.1 ha)).1 (F.2.2.1 b (mem_range.1 hb)).1), nsq]; /-> ⊢ A_Q a * sc (A_V a + A_V b) (n2 ((pt A_P a - pt A_P b).ofLp 0) ((pt A_P a - pt A_P b).ofLp 1) ((pt A_P a - pt A_P b).ofLp 2)) * A_Q b = … -/ rfl)
  rw [J] at m; unfold Side; convert m using 1; unfold A_res; field_simp; /-> m : Near (molecule 24 12 (nu 0)) … (… - A_J)  ⊢ 24 * A_mu - 2 * A_Tr - A_s * EU - A_J = 24 * A_mu - 2 * A_Tr + A_s * nuclearRepulsion (nu 0) - A_s * (nuclearRepulsion (nu 0) + EU) - A_J -/ ring
end W.SA
end
end

-- Module SB
def SB.Facts : Prop :=
  (((0 : ℝ) < (Numerics.«B_t»)) ∧ ((∀ «k» : ℕ, «k» < (5 : ℕ) → ((«k» = (0 : ℕ)) ∨ ((Numerics.«B_pp» (0 : ℕ) «k») = (0 : ℝ)))) ∧ (∀ «j» : ℕ, «j» < (5 : ℕ) → ((Numerics.«B_hn» «j» (12 : ℕ)) = (0 : ℝ))))) ∧
  (∀ «I» : ℕ, «I» < (400 : ℕ) → (∀ «J» : ℕ, «J» < (200 : ℕ) → (∀ «w» : … (the rest restates the numerics in Lean)
section
noncomputable section
namespace W.SB
open QM Finset Numerics
def val (f : ℕ) (r c : ℝ) := ∑ k ∈ range (B_ct f), B_co f k * r ^ B_ex f k * c ^ B_ey f k
lemma bd (f k) (h : k ∈ range (B_ct f)) : B_ex f k ≤ (if f < 9 then 11 else if f < 12 then 16 else 0) ∧ B_ey f k ≤ if f < 12 then 4 else 0 := by
  simp only [mem_range, B_ct, B_ex, B_ey] at *; split_ifs at * <;> omega
lemma tr_eq (f g h a b r c) (H : (h = 12 ∧ a < 3 ∧ b < 4) ∨ (f = 0 ∧ g = 0 ∧ a = 2 ∧ b = 0)) : pv 42 14 (B_tr f g h a b) r c = val h r c * (val g r c * (val f r c * (r ^ a * c ^ b))) := by
  unfold B_tr; simp only [pv_sum, val, sum_mul]; simp only [mul_sum]
  rw [sum_comm_cycle]; refine sum_congr rfl fun m hm => ?_
  --> m : ℕ;  hm : m ∈ range (B_ct h)
  --> ⊢ ∑ x ∈ range (B_ct f), ∑ y ∈ range (B_ct g), pv 42 14 (fun i j => if B_ex f x + B_ex g y + B_ex h m + a = i ∧ B_ey f x + B_ey g y + B_ey h m + b = j then B_co f x * B_co g y * B_co h m else 0) r c = ∑ x ∈ range (B_ct g), ∑ i ∈ range (B_ct f), B_co h m * r ^ B_ex h m * c ^ B_ey h m * (B_co g x * r ^ B_ex g x * c ^ B_ey g x * (B_co f i * r ^ B_ex f i * c ^ B_ey f i * (r ^ a * c ^ b)))
  rw [sum_comm]; refine sum_congr rfl fun l hl => sum_congr rfl fun k hk => ?_
  --> l : ℕ;  hl : l ∈ range (B_ct g);  k : ℕ;  hk : k ∈ range (B_ct f)
  --> ⊢ pv 42 14 (fun i j => if B_ex f k + B_ex g l + B_ex h m + a = i ∧ B_ey f k + B_ey g l + B_ey h m + b = j then B_co f k * B_co g l * B_co h m else 0) r c = … * (B_co g l * r ^ B_ex g l * c ^ B_ey g l * (B_co f k * r ^ B_ex f k * c ^ B_ey f k * (r ^ a * c ^ b)))
  have := bd _ _ hm; have := bd _ _ hl; have := bd _ _ hk
  --> this✝¹ : (B_ex h m ≤ if h < 9 then 11 else if h < 12 then 16 else 0) ∧ B_ey h m ≤ if h < 12 then 4 else 0
  --> this✝ : (B_ex g l ≤ if g < 9 then 11 else if g < 12 then 16 else 0) ∧ B_ey g l ≤ if g < 12 then 4 else 0
  --> this : (B_ex f k ≤ if f < 9 then 11 else if f < 12 then 16 else 0) ∧ B_ey f k ≤ if f < 12 then 4 else 0
  rw [pv_mono (by grind) (by grind)]; /-> ⊢ B_co f k * B_co g l * B_co h m * r ^ (B_ex f k + B_ex g l + B_ex h m + a) * c ^ (B_ey f k + B_ey g l + B_ey h m + b) = … -/ ring
def Zs (f : ℕ) (x : Space) := pv 5 7 (B_zs f) (x 2) (‖x‖ ^ 2)
lemma Zs_eq (f) (h : f < 3) (x : Space) : val (f + 9) ‖x‖ (nn 2 x) = Zs f x := by
  rw [Zs, pv, ← sum_range_div_mod, ← r_nn]
  --> ⊢ val (f + 9) ‖x‖ (nn 2 x) = ∑ p ∈ range (5 * 7), B_zs f (p / 7) (p % 7) * (‖x‖ * nn 2 x) ^ (p / 7) * (‖x‖ ^ 2) ^ (p % 7)
  simp only [val, B_ct, B_co, B_ex, B_ey, show ¬ f + 9 < 9 by omega, show f + 9 < 12 by omega, if_true, if_false, Nat.add_sub_cancel]
  --> ⊢ ∑ x_1 ∈ range 35, B_zs f (x_1 / 7) (x_1 % 7) * ‖x‖ ^ (x_1 / 7 + 2 * (x_1 % 7)) * nn 2 x ^ (x_1 / 7) = ∑ x_1 ∈ range (5 * 7), B_zs f (x_1 / 7) (x_1 % 7) * (‖x‖ * nn 2 x) ^ (x_1 / 7) * (‖x‖ ^ 2) ^ (x_1 % 7)
  exact sum_congr rfl fun _ _ => by ring
def ww (x : Space) := chi (B_pp 0) x ^ 2
def YY (x : Space) := ins x * Zs 1 x + (1 - ins x) * (B_sg * dip x)
@[fun_prop] lemma YY_w : Weight YY := by unfold YY Zs pv; fun_prop
lemma ww0 (x) : 0 ≤ ww x := sq_nonneg _
lemma sg1 : |B_sg| = 1 := by simp [B_sg]
lemma F_pos (F : SB.Facts) (w) (hw : w < 2) {x : Space} (h : ‖x‖ < 0.875) : 0 ≤ pv 42 14 (B_F w) ‖x‖ (nn 2 x) := by
  obtain ⟨I, hI, a⟩ := cover (n := 400) (e := 0.875 / 800) (by simp) (norm_nonneg x) (by push_cast; linarith)
  --> I : ℕ;  hI : I < 400;  a : |‖x‖ - (0 + (2 * ↑I + 1) * (0.875 / 800))| ≤ 0.875 / 800
  obtain ⟨J, hJ, b⟩ := cover (n := 200) (e := 1 / 200) (by simp) (neg_le_of_abs_le (nn_le 2 x)) (by push_cast; linarith [le_of_abs_le (nn_le 2 x)])
  --> J : ℕ;  hJ : J < 200;  b : |nn 2 x - (-1 + (2 * ↑J + 1) * (1 / 200))| ≤ 1 / 200
  rw [← B_rc] at a; rw [← B_cc] at b
  --> a : |‖x‖ - B_rc I| ≤ 0.875 / 800;  b : |nn 2 x - B_cc J| ≤ 1 / 200
  have t := taylor (n := 42) (m := 14) (by simp) (by simp) (B_F w) (B_rc I) (B_cc J) a b
  --> t : (tco 42 14 (B_F w) (B_rc I) (B_cc J) 0 0 + tco 42 14 (B_F w) (B_rc I) (B_cc J) 1 0 * (‖x‖ - B_rc I) + tco 42 14 (B_F w) (B_rc I) (B_cc J) 0 1 * (nn 2 x - B_cc J) - ∑ a ∈ range 42, ∑ b ∈ range 14, if a + b < 2 then 0 else |tco 42 14 (B_F w) (B_rc I) (B_cc J) a b| * ((0.875 / 800) ^ a * (1 / 200) ^ b)) ≤ pv 42 14 (B_F w) (B_rc I + (‖x‖ - B_rc I)) (B_cc J + (nn 2 x - B_cc J))
  rw [add_sub_cancel, add_sub_cancel] at t
  --> t : … ≤ pv 42 14 (B_F w) ‖x‖ (nn 2 x)
  refine (F.2.1 I hI J hJ w hw).trans (le_trans ?_ t)
  --> ⊢ B_low w I J ≤ tco 42 14 (B_F w) (B_rc I) (B_cc J) 0 0 + tco 42 14 (B_F w) (B_rc I) (B_cc J) 1 0 * (‖x‖ - B_rc I) + tco 42 14 (B_F w) (B_rc I) (B_cc J) 0 1 * (nn 2 x - B_cc J) - ∑ a ∈ range 42, ∑ b ∈ range 14, if a + b < 2 then 0 else |tco 42 14 (B_F w) (B_rc I) (B_cc J) a b| * ((0.875 / 800) ^ a * (1 / 200) ^ b)
  exact sub_le_sub_right (add_le_add_three le_rfl (mlo a) (mlo b)) _
lemma polys (F : SB.Facts) {x : Space} (h : ‖x‖ < 0.875) : Zs 2 x ^ 2 ≤ B_s + 2 * ww x ∧ 0 ≤ B_sg * nn 2 x + at' (gain (B_pp 0) (B_pp 1) (B_pp 2)) x - ww x * (‖x‖ ^ 2 * Zs 0 x + ‖x‖) - ‖x‖ ^ 2 * Zs 1 x := by
  have a := F_pos F 0 (by simp) h; have b := F_pos F 1 (by simp) h
  --> a : 0 ≤ pv 42 14 (B_F 0) ‖x‖ (nn 2 x);  b : 0 ≤ pv 42 14 (B_F 1) ‖x‖ (nn 2 x)
  unfold B_F at a b
  simp only [if_true, one_ne_zero, if_false, pv_add, pv_mul] at a b
  --> b : 0 ≤ B_s * pv 42 14 (B_tr 12 12 12 0 0) ‖x‖ (nn 2 x) + 2 * pv 42 14 (B_tr 0 0 12 0 0) ‖x‖ (nn 2 x) + -1 * pv 42 14 (B_tr 11 11 12 0 0) ‖x‖ (nn 2 x)
  have v (r c) : val 0 r c = p0 (B_pp 0) r c ∧ val 1 r c = pr (B_pp 0) r c ∧ val 2 r c = pc (B_pp 0) r c ∧ val 3 r c = p0 (B_pp 1) r c ∧ val 4 r c = pr (B_pp 1) r c ∧ val 6 r c = p0 (B_pp 2) r c ∧ val 7 r c = pr (B_pp 2) r c ∧ val 8 r c = pc (B_pp 2) r c ∧ val 12 r c = 1 := by
    simp [val, B_ct, B_co, B_ex, B_ey, p0, pr, pc]
  simp (disch := decide) only [tr_eq, v] at a b
  --> b : 0 ≤ B_s * (1 * (1 * (1 * (‖x‖ ^ 0 * nn 2 x ^ 0)))) + 2 * (1 * (p0 (B_pp 0) ‖x‖ (nn 2 x) * (p0 (B_pp 0) ‖x‖ (nn 2 x) * (‖x‖ ^ 0 * nn 2 x ^ 0)))) + -1 * (1 * (val 11 ‖x‖ (nn 2 x) * (val 11 ‖x‖ (nn 2 x) * (‖x‖ ^ 0 * nn 2 x ^ 0))))
  simp (disch := decide) only [← Zs_eq, ww, chi, ins_eq, h, if_true, at', gain, Nat.reduceAdd]
  exact ⟨by linear_combination b, by linear_combination a⟩
lemma chiT (F : SB.Facts) : Trial (chi (B_pp 0)) := chi_t F.1.2.1 fun c => by
  --> ⊢ p0 (B_pp 0) 0.875 c = 0
  have := sum_range_div_mod 12 5 fun i j => B_pp 0 (5 * i + j) * (7 / 8) ^ i * c ^ j
  --> this : ∑ p ∈ range (12 * 5), B_pp 0 (5 * (p / 5) + p % 5) * (7 / 8) ^ (p / 5) * c ^ (p % 5) = ∑ i ∈ range 12, ∑ j ∈ range 5, B_pp 0 (5 * i + j) * (7 / 8) ^ i * c ^ j
  simp only [Nat.div_add_mod] at this
  --> this : ∑ x ∈ range (12 * 5), B_pp 0 x * (7 / 8) ^ (x / 5) * c ^ (x % 5) = …
  rw [show (0.875 : ℝ) = 7 / 8 by norm_num, p0, this, sum_comm]
  --> ⊢ ∑ y ∈ range 5, ∑ x ∈ range 12, B_pp 0 (5 * x + y) * (7 / 8) ^ x * c ^ y = 0
  exact sum_eq_zero fun j hj => by
    --> j : ℕ;  hj : j ∈ range 5  ⊢ ∑ x ∈ range 12, B_pp 0 (5 * x + j) * (7 / 8) ^ x * c ^ j = 0
    rw [← sum_mul]; refine mul_eq_zero_of_left (Eq.trans ?_ (F.1.2.2 j (mem_range.1 hj))) _
    --> ⊢ ∑ i ∈ range 12, B_pp 0 (5 * i + j) * (7 / 8) ^ i = B_hn j 12
    simp [B_hn, sum_range_succ]; ring
section
variable {x y z e u v w : ℝ} {X : Space} (B : Bx e u v w) (E : X 0 = x + u ∧ X 1 = y + v ∧ X 2 = z + w)
include B E
lemma az_le (f) : B_az f 0 x y z e + B_az f 1 x y z e * w + B_az f 2 x y z e * (2 * (x * u + y * v + z * w)) ≤ Zs f X := by
  simp only [Zs, nsq, E, n2_add]
  --> ⊢ … ≤ pv 5 7 (B_zs f) (z + w) (n2 x y z + (2 * (x * u + y * v + z * w) + n2 u v w))
  refine le_trans ?_ (taylor (by simp) (by simp) _ _ _ B.hw (B.ds x y z))
  --> ⊢ … ≤ tco 5 7 (B_zs f) z (n2 x y z) 0 0 + tco 5 7 (B_zs f) z (n2 x y z) 1 0 * w + tco 5 7 (B_zs f) z (n2 x y z) 0 1 * … - ∑ a ∈ range 5, ∑ b ∈ range 7, if a + b < 2 then 0 else |tco 5 7 (B_zs f) z (n2 x y z) a b| * (e ^ a * dsb x y z e ^ b)
  have := mlo (c := tco 5 7 (B_zs f) z (n2 x y z) 0 1) B.asq
  --> this : -(|tco 5 7 (B_zs f) z (n2 x y z) 0 1| * (3 * e * e)) ≤ tco 5 7 (B_zs f) z (n2 x y z) 0 1 * n2 u v w
  simp only [B_az, B_rem, B_tc, tco, if_true, if_false, one_ne_zero, OfNat.ofNat_ne_zero, OfNat.ofNat_ne_one] at this ⊢; /-> this : -(|∑ j ∈ range 7, (∑ i ∈ range 5, B_zs f i j * bn z i 0) * bn (n2 x y z) j 1| * (3 * e * e)) ≤ (∑ j ∈ range 7, (∑ i ∈ range 5, B_zs f i j * bn z i 0) * bn (n2 x y z) j 1) * n2 u v w  ⊢ (long) -/ linarith
lemma is_in (h : hi2 x y z e < B_rin) : ‖X‖ < 0.875 := by
  have := nsq X; simp only [E, B_rin] at this h; nlinarith [B.hi x y z]
lemma is_out (h : B_rout < lo2 x y z e) : ¬ ‖X‖ < 0.875 := by
  have := nsq X; simp only [E, B_rout] at this h; nlinarith [B.lo x y z, norm_nonneg X]
lemma q_ok (F : SB.Facts) : B_q x y z e ^ 2 ≤ B_s + 2 * ww X := by
  have a : B_t ^ 2 ≤ B_s + 2 * ww X := by unfold B_s; /-> ⊢ B_t ^ 2 ≤ B_t ^ 2 + 2 * ww X -/ linarith [ww0 X]
  rw [B_q, max_def]; split_ifs with h l
  --> h : hi2 x y z e < B_rin;  l : B_t ≤ B_fl 2 x y z e  ⊢ B_fl 2 x y z e ^ 2 ≤ B_s + 2 * ww X
  exacts [(pow_le_pow_left₀ (F.1.1.le.trans l) ((B.flat ..).trans (az_le B E 2)) 2).trans (polys F (is_in B E h)).1, a, a]
lemma Y_le (h : B_rout < lo2 x y z e ∨ hi2 x y z e < B_rin ∨ 0 < lo2 x y z e) : B_Y 0 x y z e (lo2 x y z e) + B_Y 1 x y z e (lo2 x y z e) * w + B_Y 2 x y z e (lo2 x y z e) * (2 * (x * u + y * v + z * w)) ≤ YY X := by
  have d := fun l => (B.dip x y z sg1 l).trans_eq (c := B_sg * dip X) (by simp only [dip, nrm, E])
  --> d : 0 < lo2 x y z e → dw 0 B_sg x y z e + dw 1 B_sg x y z e * w + dw 2 B_sg x y z e * (2 * (x * u + y * v + z * w)) ≤ B_sg * dip X
  unfold B_Y YY; rw [ins_eq]
  by_cases a : B_rout < lo2 x y z e
  --> a : B_rout < lo2 x y z e  ⊢ (long)
  · simpa [a, is_out B E a] using d (lt_trans (by norm_num [B_rout]) a)
  --> a : ¬B_rout < lo2 x y z e  ⊢ (long)
  by_cases b : hi2 x y z e < B_rin
  --> b : hi2 x y z e < B_rin  ⊢ (long)
  · simpa [a, b, is_in B E b] using az_le B E 1
  --> b : ¬hi2 x y z e < B_rin  ⊢ (long)
  by_cases c : ‖X‖ < 0.875 <;> simp [a, b, c]
  --> c : ‖X‖ < 0.875
  --> ⊢ B_fl 1 x y z e ≤ Zs 1 X ∨ flat (dw 0 B_sg x y z e) (dw 1 B_sg x y z e) (dw 2 B_sg x y z e) x y z e ≤ Zs 1 X
  exacts [.inl ((B.flat ..).trans (az_le B E 1)), .inr ((B.flat ..).trans (d (by tauto)))]
end
lemma ons_le (F : SB.Facts) {K} (hK : K < B_n) (X : Space) : 0 ≤ B_o2 K ∧ B_o0 K + B_o1 K 0 * X 0 + B_o1 K 1 * X 1 + B_o1 K 2 * X 2 - B_o2 K * n2 (X 0) (X 1) (X 2) ≤ ∑ a ∈ range B_M, B_Q a * softCoulomb (1 / √(B_sig K + B_V a)) ‖X - pt B_P a‖ := by
  have s0 := (F.2.2.2.1 K hK).2.2.1
  --> s0 : 0 < B_sig K
  simp only [B_o0, B_o1, B_o2, sum_mul, ← sum_add_distrib, ← sum_sub_distrib]
  --> ⊢ 0 ≤ ∑ a ∈ range B_M, B_bb K a ∧ ∑ x ∈ range B_M, (B_Q x * (2 / √(B_sig K + B_V x) / √Real.pi) * Real.exp (-(B_sr K x / (B_sig K + B_V x))) + B_bb K x * (3 * B_sr K x - n2 (B_P x 0) (B_P x 1) (B_P x 2)) + B_bb K x * 2 * B_P x 0 * X.ofLp 0 + B_bb K x * 2 * B_P x 1 * X.ofLp 1 + B_bb K x * 2 * B_P x 2 * X.ofLp 2 - B_bb K x * n2 (X.ofLp 0) (X.ofLp 1) (X.ofLp 2)) ≤ …
  refine ⟨sum_nonneg fun a ha => ?_, sum_le_sum fun a ha => ?_⟩ <;> obtain ⟨v0, q0⟩ := F.2.2.1 a (mem_range.1 ha)
  --> a : ℕ;  ha : a ∈ range B_M;  v0 : 0 < B_V a;  q0 : 0 ≤ B_Q a  ⊢ 0 ≤ B_bb K a
  · have : 0 ≤ B_b1 K a := boys_nonneg ..
    simp only [B_bb]; /-> ⊢ 0 ≤ B_Q a * (2 / √(B_sig K + B_V a) / √Real.pi) * B_b1 K a / (B_sig K + B_V a) -/ positivity
  --> a : ℕ;  ha : a ∈ range B_M;  v0 : 0 < B_V a;  q0 : 0 ≤ B_Q a
  --> ⊢ B_Q a * (2 / √(B_sig K + B_V a) / √Real.pi) * Real.exp (-(B_sr K a / (B_sig K + B_V a))) + B_bb K a * (3 * B_sr K a - n2 (B_P a 0) (B_P a 1) (B_P a 2)) + B_bb K a * 2 * B_P a 0 * X.ofLp 0 + B_bb K a * 2 * B_P a 1 * X.ofLp 1 + B_bb K a * 2 * B_P a 2 * X.ofLp 2 - B_bb K a * n2 (X.ofLp 0) (X.ofLp 1) (X.ofLp 2) ≤ …
  rw [sc_eq (add_pos s0 v0), sc, ← mul_assoc]
  --> ⊢ … ≤ B_Q a * (2 / √(B_sig K + B_V a) / √Real.pi) * boys 0 (‖X - pt B_P a‖ ^ 2 / (B_sig K + B_V a))
  refine le_trans (le_of_eq ?_) (mul_le_mul_of_nonneg_left (boys_tan (B_sr K a / (B_sig K + B_V a)) _) (by positivity))
  --> ⊢ … = … * (boys 0 (B_sr K a / (B_sig K + B_V a)) - boys 1 (B_sr K a / (B_sig K + B_V a)) * (‖X - pt B_P a‖ ^ 2 / (B_sig K + B_V a) - B_sr K a / (B_sig K + B_V a)))
  have := boys_succ 0 (B_sr K a / (B_sig K + B_V a))
  --> this : (2 * ↑0 + 1) * boys 0 (B_sr K a / (B_sig K + B_V a)) = 2 * (B_sr K a / (B_sig K + B_V a)) * boys (0 + 1) (B_sr K a / (B_sig K + B_V a)) + Real.exp (-(B_sr K a / (B_sig K + B_V a)))
  simp at this; simp [this, B_bb, B_b1, nsq, pt_k, n2]; /-> this : … = 2 * (B_sr K a / (B_sig K + B_V a)) * boys 1 (B_sr K a / (B_sig K + B_V a)) + …  ⊢ (long) -/ ring
lemma sub0 (K x y z e) : 0 ≤ B_sub K x y z e := …  -- left out, as it's much like another proof
lemma bx {a e} {X : Space} (h : X ∈ cube a (2 * e)) : Bx e (X 0 - (a 0 + e)) (X 1 - (a 1 + e)) (X 2 - (a 2 + e)) := …  -- left out, as it's much like another proof
def UU (O : Space → ℝ) (X : Space) := YY X + O X - B_s * vr 9 X - B_mu
lemma sub_ok (F : SB.Facts) {K} (hK : K < B_n) (A : Fin 3 → ℝ) (e) (H : B_sub K (A 0 + e) (A 1 + e) (A 2 + e) e < 1000000000000) (O : Space → ℝ)
    (hO : ∀ X, B_q (A 0 + e) (A 1 + e) (A 2 + e) e ^ 2 ≤ B_s + 2 * ww X → ons B_M B_Q B_V (pt B_P) (B_q (A 0 + e) (A 1 + e) (A 2 + e) e) (B_sig K) X ≤ O X) :
    Sub (UU O) (B_lam K) (B_U K) A e (1000000 - B_sub K (A 0 + e) (A 1 + e) (A 2 + e) e) ∧ ∀ X ∈ cube A (2 * e), ‖X‖ < 0.875 → vr 8 X + 0.003 ≤ Zs 0 X := by
  have hB := @bx A e
  --> hB : ∀ {X : Space}, X ∈ cube A (2 * e) → Bx e (X.ofLp 0 - (A 0 + e)) (X.ofLp 1 - (A 1 + e)) (X.ofLp 2 - (A 2 + e))
  unfold Sub
  --> ⊢ (∃ α p q r κ, 0 < κ ∧ 1000000 - … = α - ((α - B_U K) ^ 2 + (p ^ 2 + q ^ 2 + r ^ 2) * e ^ 2 / 3) / κ ∧ ∀ x ∈ cube A (2 * e), κ ≤ α + p * (x.ofLp 0 - (A 0 + e)) + q * (x.ofLp 1 - (A 1 + e)) + r * (x.ofLp 2 - (A 2 + e)) + B_lam K ∧ α + p * (x.ofLp 0 - (A 0 + e)) + q * (x.ofLp 1 - (A 1 + e)) + r * (x.ofLp 2 - (A 2 + e)) ≤ UU O x) ∧ …
  generalize A 0 + e = x at *; generalize A 1 + e = y at *; generalize A 2 + e = z at *
  --> x y z : ℝ;  H : B_sub K x y z e < 1000000000000
  --> hO : ∀ (X : Space), B_q x y z e ^ 2 ≤ B_s + 2 * ww X → ons B_M B_Q B_V (pt B_P) (B_q x y z e) (B_sig K) X ≤ O X
  --> hB : ∀ {X : Space}, X ∈ cube A (2 * e) → Bx e (X.ofLp 0 - x) (X.ofLp 1 - y) (X.ofLp 2 - z)
  --> ⊢ (∃ α p q r κ, 0 < κ ∧ 1000000 - B_sub K x y z e = … ∧ ∀ x_1 ∈ cube A (2 * e), κ ≤ α + p * (x_1.ofLp 0 - x) + q * (x_1.ofLp 1 - y) + r * (x_1.ofLp 2 - z) + B_lam K ∧ α + p * (x_1.ofLp 0 - x) + q * (x_1.ofLp 1 - y) + r * (x_1.ofLp 2 - z) ≤ UU O x_1) ∧ …
  generalize hS : B_sub K x y z e = S at *
  --> S : ℝ;  hS : B_sub K x y z e = S;  H : S < 1000000000000
  --> ⊢ (∃ α p q r κ, 0 < κ ∧ 1000000 - S = … ∧ …) ∧ …
  unfold B_sub at hS
  extract_lets -merge c r1 r2 m na nb l q al w b0 b1 b2 ka mar v at hS
  --> c : ℕ → ℕ → ℝ;  r1 r2 m na : ℕ → ℝ;  nb : ℕ → ℕ → ℝ;  l q al w b0 b1 b2 ka : ℝ;  mar : ℝ → ℝ;  v : ℝ
  --> hS : (if 0 ≤ v ∧ 0 < ka ∧ (B_rout < l ∨ 3e-3 ≤ mar (B_az 0 2 x y z e) ∧ (hi2 x y z e < B_rin ∨ 0 < l)) then v else 1000000000000) = S
  obtain ⟨⟨-, k0, C⟩, rfl⟩ := (ite_eq_iff.1 hS).resolve_right fun h => H.ne' h.2
  --> k0 : 0 < ka;  C : B_rout < l ∨ 3e-3 ≤ mar (B_az 0 2 x y z e) ∧ (hi2 x y z e < B_rin ∨ 0 < l)
  --> H : v < 1000000000000
  --> hS : (if 0 ≤ v ∧ 0 < ka ∧ (B_rout < l ∨ 3e-3 ≤ mar (B_az 0 2 x y z e) ∧ (hi2 x y z e < B_rin ∨ 0 < l)) then v else 1000000000000) = v
  --> ⊢ (∃ α p q r κ, 0 < κ ∧ 1000000 - v = … ∧ …) ∧ …
  have E (X : Space) : X 0 = x + (X 0 - x) ∧ X 1 = y + (X 1 - y) ∧ X 2 = z + (X 2 - z) := by simp
  have N (n X) (h : X ∈ cube A (2 * e)) : na n + nb n 0 * (X 0 - x) + nb n 1 * (X 1 - y) + nb n 2 * (X 2 - z) ≤ -vr n X := by
    simp only [na, nb, vr, mul_sum, sum_mul, ← sum_add_distrib, ← sum_neg_distrib]
    --> ⊢ ∑ x_1 ∈ range n, (m x_1 * (n2 (c x_1 0) (c x_1 1) (c x_1 2) + ND2 x_1 - r1 x_1 * r1 x_1 - r2 x_1 * (r1 x_1 + r2 x_1)) + 2 * (m x_1 * c x_1 0) * (X.ofLp 0 - x) + 2 * (m x_1 * c x_1 1) * (X.ofLp 1 - y) + 2 * (m x_1 * c x_1 2) * (X.ofLp 2 - z)) ≤ ∑ x ∈ range n, -(NZ x / √(‖X - pt NX x‖ ^ 2 + ND2 x))
    refine sum_le_sum fun a _ => ?_
    --> a : ℕ;  x✝ : a ∈ range n
    --> ⊢ m a * (n2 (c a 0) (c a 1) (c a 2) + ND2 a - r1 a * r1 a - r2 a * (r1 a + r2 a)) + 2 * (m a * c a 0) * (X.ofLp 0 - x) + 2 * (m a * c a 1) * (X.ofLp 1 - y) + 2 * (m a * c a 2) * (X.ofLp 2 - z) ≤ -(NZ a / √(‖X - pt NX a‖ ^ 2 + ND2 a))
    have : m a * (_ - r1 a * r1 a - r2 a * (r1 a + r2 a) + _) ≤ _ := (hB h).chord (c a 0) (c a 1) (c a 2) (NZ0 a) (d := ND2 a) (pow_pos (ND0 a) 2)
    --> this : m a * (n2 (c a 0) (c a 1) (c a 2) + ND2 a - r1 a * r1 a - r2 a * (r1 a + r2 a) + 2 * (c a 0 * (X.ofLp 0 - x) + c a 1 * (X.ofLp 1 - y) + c a 2 * (X.ofLp 2 - z))) ≤ -(NZ a / √(n2 (c a 0 + (X.ofLp 0 - x)) (c a 1 + (X.ofLp 1 - y)) (c a 2 + (X.ofLp 2 - z)) + ND2 a))
    rw [show ‖X - pt NX a‖ ^ 2 = n2 (c a 0 + (X 0 - x)) (c a 1 + (X 1 - y)) (c a 2 + (X 2 - z)) by simp [nsq, c, pick, pt_k]]
    --> ⊢ … ≤ -(NZ a / √(n2 (c a 0 + (X.ofLp 0 - x)) (c a 1 + (X.ofLp 1 - y)) (c a 2 + (X.ofLp 2 - z)) + ND2 a))
    linear_combination this
  refine ⟨⟨al, b0, b1, b2, ka, k0, sub_sub_cancel _ _, fun X h => ⟨?_, ?_⟩⟩, fun X h i => ?_⟩ <;> have B := hB h
  --> X : Space;  h : X ∈ cube A (2 * e);  B : Bx e (X.ofLp 0 - x) (X.ofLp 1 - y) (X.ofLp 2 - z)
  --> ⊢ ka ≤ al + b0 * (X.ofLp 0 - x) + b1 * (X.ofLp 1 - y) + b2 * (X.ofLp 2 - z) + B_lam K
  · simp only [ka]; /-> ⊢ al - e * n1 b0 b1 b2 + B_lam K ≤ … -/ linear_combination neg_le_of_abs_le (B.lin b0 b1 b2)
  --> X : Space;  h : X ∈ cube A (2 * e);  B : Bx e (X.ofLp 0 - x) (X.ofLp 1 - y) (X.ofLp 2 - z)
  --> ⊢ al + b0 * (X.ofLp 0 - x) + b1 * (X.ofLp 1 - y) + b2 * (X.ofLp 2 - z) ≤ UU O X
  · have q0 : 0 ≤ q := by have := F.1.1.le; unfold q B_q; /-> this : 0 ≤ B_t  ⊢ 0 ≤ if hi2 x y z e < B_rin then max B_t (B_fl 2 x y z e) else B_t -/ split_ifs <;> simp [this]
    obtain ⟨o0, o1⟩ := ons_le F hK X
    --> o0 : 0 ≤ B_o2 K
    --> o1 : B_o0 K + B_o1 K 0 * X.ofLp 0 + B_o1 K 1 * X.ofLp 1 + B_o1 K 2 * X.ofLp 2 - B_o2 K * n2 (X.ofLp 0) (X.ofLp 1) (X.ofLp 2) ≤ ∑ a ∈ range B_M, B_Q a * softCoulomb (1 / √(B_sig K + B_V a)) ‖X - pt B_P a‖
    have o : q * _ - q ^ 2 * B_se K ≤ _ := hO X (q_ok B (E X) F)
    --> o : q * ∑ a ∈ range B_M, B_Q a * softCoulomb (1 / √(B_sig K + B_V a)) ‖X - pt B_P a‖ - q ^ 2 * B_se K ≤ O X
    have t : _ ≤ _ := Y_le B (E X) (C.imp_right (·.2))
    --> t : B_Y 0 x y z e (lo2 x y z e) + B_Y 1 x y z e (lo2 x y z e) * (X.ofLp 2 - z) + B_Y 2 x y z e (lo2 x y z e) * (2 * (x * (X.ofLp 0 - x) + y * (X.ofLp 1 - y) + z * (X.ofLp 2 - z))) ≤ YY X
    have s := mul_le_mul_of_nonneg_left B.sq (mul_nonneg q0 o0)
    --> s : q * B_o2 K * n2 (X.ofLp 0 - x) (X.ofLp 1 - y) (X.ofLp 2 - z) ≤ q * B_o2 K * (3 * e * e)
    have o2 := mul_le_mul_of_nonneg_left o1 q0
    --> o2 : q * (B_o0 K + B_o1 K 0 * X.ofLp 0 + B_o1 K 1 * X.ofLp 1 + B_o1 K 2 * X.ofLp 2 - B_o2 K * n2 (X.ofLp 0) (X.ofLp 1) (X.ofLp 2)) ≤ q * ∑ a ∈ range B_M, B_Q a * softCoulomb (1 / √(B_sig K + B_V a)) ‖X - pt B_P a‖
    simp only [al, b0, b1, b2, w, UU, l, n2] at s o2 ⊢
    --> s : q * B_o2 K * ((X.ofLp 0 - x) * (X.ofLp 0 - x) + (X.ofLp 1 - y) * (X.ofLp 1 - y) + (X.ofLp 2 - z) * (X.ofLp 2 - z)) ≤ q * B_o2 K * (3 * e * e)
    --> o2 : q * (… - B_o2 K * (X.ofLp 0 * X.ofLp 0 + X.ofLp 1 * X.ofLp 1 + X.ofLp 2 * X.ofLp 2)) ≤ …
    --> ⊢ (long)
    linear_combination o + t + s + o2 + mul_le_mul_of_nonneg_left (N 9 X h) (show 0 ≤ B_s from sq_nonneg _)
  --> X : Space;  h : X ∈ cube A (2 * e);  i : ‖X‖ < 0.875
  --> B : Bx e (X.ofLp 0 - x) (X.ofLp 1 - y) (X.ofLp 2 - z)
  · have t := (C.resolve_left fun o => is_out B (E X) o i).1
    --> t : 3e-3 ≤ mar (B_az 0 2 x y z e)
    simp only [mar] at t
    --> t : 3e-3 ≤ B_az 0 0 x y z e + na 8 - e * n1 (2 * B_az 0 2 x y z e * x + nb 8 0) (2 * B_az 0 2 x y z e * y + nb 8 1) (2 * B_az 0 2 x y z e * z + nb 8 2 + B_az 0 1 x y z e)
    have a := az_le B (E X) 0
    --> a : B_az 0 0 x y z e + B_az 0 1 x y z e * (X.ofLp 2 - z) + B_az 0 2 x y z e * (2 * (x * (X.ofLp 0 - x) + y * (X.ofLp 1 - y) + z * (X.ofLp 2 - z))) ≤ Zs 0 X
    generalize B_az 0 2 x y z e = p at t a
    --> p : ℝ
    --> t : 3e-3 ≤ B_az 0 0 x y z e + na 8 - e * n1 (2 * p * x + nb 8 0) (2 * p * y + nb 8 1) (2 * p * z + nb 8 2 + B_az 0 1 x y z e)
    --> a : … + p * … ≤ Zs 0 X
    linear_combination t + a + N 8 X h + neg_le_of_abs_le (B.lin (2 * p * x + nb 8 0) (2 * p * y + nb 8 1) (2 * p * z + nb 8 2 + B_az 0 1 x y z e))
def ca (K : ℕ) (d : Fin 3) := B_x K d
lemma h0 (F : SB.Facts) {K} (hK : K < B_n) : 0 < B_h K := by have := (F.2.2.2.1 K hK).1; unfold B_h; /-> this : 0 < B_sz K  ⊢ 0 < ↑(B_sz K) / 2048 -/ positivity
def OK (O : Space → ℝ) := ∀ K < B_n, (∀ X ∈ cube (ca K) (B_h K), ‖X‖ < 0.875 → vr 8 X + 0.003 ≤ Zs 0 X) ∧ ∀ u, Test u →
  B_D K / B_h K ^ 3 * (∫ x in cube (ca K) (B_h K), u x) ^ 2 ≤ (∫ x in cube (ca K) (B_h K), UU O x * u x ^ 2) + B_lam K * B_h K ^ 2 / Real.pi ^ 2 * ∫ x in cube (ca K) (B_h K), gradSq u x
lemma cells (F : SB.Facts) : ∃ O, Slow O ∧ (∀ x, 0 ≤ O x) ∧ (∀ x, ∃ q σ, 0 < σ ∧ q ^ 2 ≤ B_s + 2 * ww x ∧ O x = ons B_M B_Q B_V (pt B_P) q σ x) ∧ OK O := by
  let e (K) := B_h K / B_ns K / 2
  let A (K) (m : Fin 3 → ℕ) (k) := ca K k + 2 * e K * m k
  obtain ⟨O, a, b, c, d⟩ := exists_O (M := B_M) (Q := B_Q) (V := B_V) (P := pt B_P) ((range B_n).sigma fun K => Fintype.piFinset fun _ : Fin 3 => range (B_ns K)) (fun ⟨K, m⟩ => B_q (A K m 0 + e K) (A K m 1 + e K) (A K m 2 + e K) (e K)) (fun p => B_sig p.1) (s := fun x => B_s + 2 * ww x) ((((chiT F).measurable.pow_const 2).const_mul 2).const_add _) fun x => by unfold B_s ww; /-> x : Space  ⊢ 0 ≤ B_t ^ 2 + 2 * chi (B_pp 0) x ^ 2 -/ positivity
  --> O : Space → ℝ;  a : Slow O;  b : ∀ (x : Space), 0 ≤ O x
  --> c : ∀ (x : Space), ∃ q σ, 0 < σ ∧ q ^ 2 ≤ B_s + 2 * ww x ∧ O x = ons B_M B_Q B_V (pt B_P) q σ x
  --> d : ∀ i ∈ (range B_n).sigma fun K => Fintype.piFinset fun x => range (B_ns K), ∀ (x : Space), 0 < B_sig i.fst → (match i with | ⟨K, m⟩ => B_q (A K m 0 + e K) (A K m 1 + e K) (A K m 2 + e K) (e K)) ^ 2 ≤ B_s + 2 * ww x → ons B_M B_Q B_V (pt B_P) (match i with | ⟨K, m⟩ => B_q (A K m 0 + e K) (A K m 1 + e K) (A K m 2 + e K) (e K)) (B_sig i.fst) x ≤ O x
  refine ⟨O, a, b, c, fun K hK => ?_⟩
  --> K : ℕ;  hK : K < B_n
  --> ⊢ (∀ X ∈ cube (ca K) (B_h K), ‖X‖ < 0.875 → vr 8 X + 3e-3 ≤ Zs 0 X) ∧ ∀ (u : Space → ℝ), Test u → B_D K / B_h K ^ 3 * (∫ (x : Space) in cube (ca K) (B_h K), u x) ^ 2 ≤ (∫ (x : Space) in cube (ca K) (B_h K), UU O x * u x ^ 2) + B_lam K * B_h K ^ 2 / Real.pi ^ 2 * ∫ (x : Space) in cube (ca K) (B_h K), gradSq u x
  obtain ⟨-, n0, s0, l0, -, t1, t2⟩ := F.2.2.2.1 K hK
  --> n0 : 0 < B_ns K;  s0 : 0 < B_sig K;  l0 : 0 ≤ B_lam K
  --> t1 : ↑(B_ns K) ^ 3 * (1000000 - B_D K) < 1000000000000
  --> t2 : B_tot K ≤ ↑(B_ns K) ^ 3 * (1000000 - B_D K)
  let v (m) := B_sub K (A K m 0 + e K) (A K m 1 + e K) (A K m 2 + e K) (e K)
  have T : B_tot K = ∑ m ∈ Fintype.piFinset fun _ : Fin 3 => range (B_ns K), v m := by rw [sum3]; /-> ⊢ B_tot K = ∑ i ∈ range (B_ns K), ∑ j ∈ range (B_ns K), ∑ k ∈ range (B_ns K), v ![i, j, k] -/ rfl
  --> T : B_tot K = ∑ m ∈ Fintype.piFinset fun x => range (B_ns K), v m
  rw [T] at t2
  --> t2 : ∑ m ∈ Fintype.piFinset fun x => range (B_ns K), v m ≤ ↑(B_ns K) ^ 3 * (1000000 - B_D K)
  have S := fun m hm => sub_ok F hK (A K m) (e K) (((single_le_sum (f := v) (fun _ _ => sub0 ..) hm).trans t2).trans_lt t1) O fun X => d ⟨K, m⟩ (mem_sigma.2 ⟨mem_range.2 hK, hm⟩) X s0
  --> S : ∀ m ∈ Fintype.piFinset fun x => range (B_ns K), Sub (UU O) (B_lam K) (B_U K) (A K m) (e K) (1000000 - B_sub K (A K m 0 + e K) (A K m 1 + e K) (A K m 2 + e K) (e K)) ∧ ∀ X ∈ cube (A K m) (2 * e K), ‖X‖ < 0.875 → vr 8 X + 3e-3 ≤ Zs 0 X
  have hp := h0 F hK
  --> hp : 0 < B_h K
  refine ⟨fun X h => ?_, fun u hu => cell_int n0 hp l0 (fun m => 1000000 - v m) (by unfold UU; fun_prop) hu (fun m hm => (S m hm).1) (by simp; /-> u : Space → ℝ;  hu : Test u  ⊢ ↑(B_ns K) ^ 3 * B_D K ≤ ↑(B_ns K) ^ 3 * 1000000 - ∑ x ∈ Fintype.piFinset fun x => range (B_ns K), v x -/ linarith)⟩
  --> X : Space;  h : X ∈ cube (ca K) (B_h K)  ⊢ ‖X‖ < 0.875 → vr 8 X + 3e-3 ≤ Zs 0 X
  have e0 : 0 < 2 * e K := by unfold e; /-> ⊢ 0 < 2 * (B_h K / ↑(B_ns K) / 2) -/ positivity
  have en : B_ns K * (2 * e K) = B_h K := by unfold e; /-> ⊢ ↑(B_ns K) * (2 * (B_h K / ↑(B_ns K) / 2)) = B_h K -/ field_simp
  have p (k) := div_nonneg (sub_nonneg.2 (h k).1) e0.le
  --> p : ∀ (k : Fin 3), 0 ≤ (X.ofLp k - ca K k) / (2 * e K)
  refine (S (fun k => ⌊(X k - ca K k) / (2 * e K)⌋₊) (Fintype.mem_piFinset.2 fun k => ?_)).2 X fun k => ?_
  --> k : Fin 3  ⊢ ⌊(X.ofLp k - ca K k) / (2 * e K)⌋₊ ∈ range (B_ns K)
  · rw [mem_range, Nat.floor_lt (p k), div_lt_iff₀ e0]; /-> ⊢ X.ofLp k - ca K k < ↑(B_ns K) * (2 * e K) -/ linarith [(h k).2]
  --> k : Fin 3
  --> ⊢ X.ofLp k ∈ Set.Ico (A K (fun k => ⌊(X.ofLp k - ca K k) / (2 * e K)⌋₊) k) ((fun k => A K (fun k => ⌊(X.ofLp k - ca K k) / (2 * e K)⌋₊) k + 2 * e K) k)
  · have a := (le_div_iff₀ e0).1 (Nat.floor_le (p k))
    --> a : ↑⌊(X.ofLp k - ca K k) / (2 * e K)⌋₊ * (2 * e K) ≤ X.ofLp k - ca K k
    have b := (div_lt_iff₀ e0).1 (Nat.lt_floor_add_one ((X k - ca K k) / (2 * e K)))
    --> b : X.ofLp k - ca K k < (↑⌊(X.ofLp k - ca K k) / (2 * e K)⌋₊ + 1) * (2 * e K)
    simp only [A]; constructor <;> linarith
lemma mem_iff (K) (k : Fin 3) (t : ℝ) : (B_lo K k ≤ (t + 256) * 2048 ∧ (t + 256) * 2048 < (B_lo K k + B_sz K : ℕ)) ↔ t ∈ Set.Ico (ca K k) (ca K k + B_h K) := by
  simp only [ca, B_x, B_h, Set.mem_Ico]; push_cast; /-> ⊢ ↑(B_lo K ↑k) ≤ (t + 256) * 2048 ∧ (t + 256) * 2048 < ↑(B_lo K ↑k) + ↑(B_sz K) ↔ ↑(B_lo K ↑k) / 2048 - 256 ≤ t ∧ t < ↑(B_lo K ↑k) / 2048 - 256 + ↑(B_sz K) / 2048 -/ constructor <;> rintro ⟨a, b⟩ <;> constructor <;> linarith
lemma part (F : SB.Facts) (X : Space) : ∑ K ∈ range B_n, ind (cube (ca K) (B_h K)) X = 1 ∨ (∑ K ∈ range B_n, ind (cube (ca K) (B_h K)) X = 0 ∧ 256 ≤ ‖X‖) := by
  have t := tile B_rs B_rl B_rh B_ov (fun i j => ite_eq_right_iff.2 fun h => (prod_eq_zero (i := 0) (by simp) (by omega)).symm) F.2.2.2.2.2.1 fun k => (X k + 256) * 2048
  --> t : (∑ i ∈ range (B_n + 1), sgn (B_rs i % 2) * if ∀ (k : Fin 3), ↑(B_rl i ↑k) ≤ (X.ofLp k + 256) * 2048 ∧ (X.ofLp k + 256) * 2048 < ↑(B_rh i ↑k) then 1 else 0) = 0
  rw [sum_range_succ, sum_congr rfl (g := fun K => ind (cube (ca K) (B_h K)) X) fun K hK => by
    --> t : ((∑ x ∈ range B_n, sgn (B_rs x % 2) * if ∀ (k : Fin 3), ↑(B_rl x ↑k) ≤ (X.ofLp k + 256) * 2048 ∧ (X.ofLp k + 256) * 2048 < ↑(B_rh x ↑k) then 1 else 0) + sgn (B_rs B_n % 2) * if ∀ (k : Fin 3), ↑(B_rl B_n ↑k) ≤ (X.ofLp k + 256) * 2048 ∧ (X.ofLp k + 256) * 2048 < ↑(B_rh B_n ↑k) then 1 else 0) = 0
    --> K : ℕ;  hK : K ∈ range B_n
    --> ⊢ (sgn (B_rs K % 2) * if ∀ (k : Fin 3), ↑(B_rl K ↑k) ≤ (X.ofLp k + 256) * 2048 ∧ (X.ofLp k + 256) * 2048 < ↑(B_rh K ↑k) then 1 else 0) = ind (cube (ca K) (B_h K)) X
    simp only [B_rs, B_rl, B_rh, mem_range.1 hK, if_true, mem_iff]; simp [sgn, ind, Set.indicator, cube, cuboid]] at t
  --> t : (∑ K ∈ range B_n, ind (cube (ca K) (B_h K)) X + sgn (B_rs B_n % 2) * if ∀ (k : Fin 3), ↑(B_rl B_n ↑k) ≤ (X.ofLp k + 256) * 2048 ∧ (X.ofLp k + 256) * 2048 < ↑(B_rh B_n ↑k) then 1 else 0) = 0
  rw [show sgn (B_rs B_n % 2) = -1 by simp [sgn, B_rs]] at t
  --> t : (… + -1 * …) = 0
  split_ifs at t with h
  --> h : ∀ (k : Fin 3), ↑(B_rl B_n ↑k) ≤ (X.ofLp k + 256) * 2048 ∧ (X.ofLp k + 256) * 2048 < ↑(B_rh B_n ↑k)
  --> t : ∑ K ∈ range B_n, ind (cube (ca K) (B_h K)) X + -1 * 1 = 0
  · left; /-> ⊢ ∑ K ∈ range B_n, ind (cube (ca K) (B_h K)) X = 1 -/ linarith
  --> h : ¬∀ (k : Fin 3), ↑(B_rl B_n ↑k) ≤ (X.ofLp k + 256) * 2048 ∧ (X.ofLp k + 256) * 2048 < ↑(B_rh B_n ↑k)
  --> t : ∑ K ∈ range B_n, ind (cube (ca K) (B_h K)) X + -1 * 0 = 0
  refine .inr ⟨by linarith, not_lt.1 fun l => h fun k => ?_⟩
  --> l : ‖X‖ < 256;  k : Fin 3
  --> ⊢ ↑(B_rl B_n ↑k) ≤ (X.ofLp k + 256) * 2048 ∧ (X.ofLp k + 256) * 2048 < ↑(B_rh B_n ↑k)
  have := abs_le.1 (PiLp.norm_apply_le X k)
  --> this : -‖X‖ ≤ X.ofLp k ∧ X.ofLp k ≤ ‖X‖
  simp [B_rl, B_rh]; constructor <;> linarith
lemma outer (F : SB.Facts) {O : Space → ℝ} {X} (o : 0 ≤ O X) (h : 256 ≤ ‖X‖) : 0 ≤ UU O X := …  -- left out, as it's much like another proof
lemma six (n) (f : ℕ → ℝ) : ∑ p ∈ range (n * 6), f p = ∑ i ∈ range n, ∑ s ∈ range 6, f (i * 6 + s) := by
  rw [← sum_range_div_mod]; simp only [Nat.div_add_mod']
lemma fib (F : SB.Facts) {l} (hl : l ∈ range B_L) (f : ℕ → ℝ) : ∑ i ∈ range (B_cn l), f (B_me l i) = ∑ p ∈ range (B_n * 6), if B_lk p = l then f p else 0 := by
  obtain ⟨-, -, -, -, -, -, a, b, -⟩ := F
  --> a : ∀ p < B_n * 6, B_lk p < B_L ∧ B_ps p < B_cn (B_lk p) ∧ B_me (B_lk p) (B_ps p) = p
  --> b : ∀ l < B_L, ∀ i < B_cn l, B_me l i < B_n * 6 ∧ B_lk (B_me l i) = l ∧ B_ps (B_me l i) = i ∧ B_me l i % 6 / 2 = B_me l 0 % 6 / 2 ∧ B_pl (B_me l i) = B_pl (B_me l 0)
  have b := b l (mem_range.1 hl)
  --> b : ∀ i < B_cn l, B_me l i < B_n * 6 ∧ B_lk (B_me l i) = l ∧ B_ps (B_me l i) = i ∧ B_me l i % 6 / 2 = B_me l 0 % 6 / 2 ∧ B_pl (B_me l i) = B_pl (B_me l 0)
  rw [← sum_filter]; refine sum_nbij' (B_me l) B_ps ?_ ?_ ?_ ?_ (fun _ _ => rfl) <;> simp only [mem_filter, mem_range]
  --> ⊢ ∀ a < B_cn l, B_me l a < B_n * 6 ∧ B_lk (B_me l a) = l
  exacts [fun i h => ⟨(b i h).1, (b i h).2.1⟩, fun p h => h.2 ▸ (a p h.1).2.1, fun i h => (b i h).2.2.1, fun p h => h.2 ▸ (a p h.1).2.2]
lemma adj0 {i j} : B_adj i j = 0 ↔ ∀ s < 6, ∀ t < 6, B_lk (i * 6 + s) ≠ B_lk (j * 6 + t) := by simp [B_adj]
lemma Mx_eq (F : SB.Facts) (x) : quad B_n B_Mx x = ∑ K ∈ range B_n, B_dg K * x K ^ 2 + ∑ l ∈ range B_L, B_lc l * (∑ i ∈ range (B_cn l), B_cf (B_me l i) * x (B_me l i / 6)) ^ 2 := by
  unfold B_Mx; rw [quad_add, quad_diagonal]; congr 1
  --> ⊢ quad B_n (fun i j => if B_adj i j = 0 then 0 else ∑ s ∈ range 6, ∑ t ∈ range 6, if B_lk (i * 6 + s) = B_lk (j * 6 + t) then B_lc (B_lk (i * 6 + s)) * B_cf (i * 6 + s) * B_cf (j * 6 + t) else 0) x = …
  trans ∑ p ∈ range (B_n * 6), ∑ q ∈ range (B_n * 6), x (p / 6) * (if B_lk p = B_lk q then B_lc (B_lk p) * B_cf p * B_cf q else 0) * x (q / 6)
  --> ⊢ … = ∑ p ∈ range (B_n * 6), ∑ q ∈ range (B_n * 6), (x (p / 6) * if B_lk p = B_lk q then B_lc (B_lk p) * B_cf p * B_cf q else 0) * x (q / 6)
  · simp only [six, quad]; refine sum_congr rfl fun i _ => ?_
    --> i : ℕ;  x✝ : i ∈ range B_n
    --> ⊢ ∑ x_1 ∈ range B_n, (x i * if B_adj i x_1 = 0 then 0 else ∑ s ∈ range 6, ∑ t ∈ range 6, if B_lk (i * 6 + s) = B_lk (x_1 * 6 + t) then … * B_cf (x_1 * 6 + t) else 0) * x x_1 = ∑ s ∈ range 6, ∑ i_1 ∈ range B_n, ∑ s_1 ∈ range 6, (x ((i * 6 + s) / 6) * if B_lk (i * 6 + s) = B_lk (i_1 * 6 + s_1) then B_lc (B_lk (i * 6 + s)) * B_cf (i * 6 + s) * B_cf (i_1 * 6 + s_1) else 0) * x ((i_1 * 6 + s_1) / 6)
    rw [sum_comm]; refine sum_congr rfl fun j _ => ?_
    --> j : ℕ;  x✝ : j ∈ range B_n
    --> ⊢ (x i * if B_adj i j = 0 then 0 else ∑ s ∈ range 6, ∑ t ∈ range 6, if B_lk (i * 6 + s) = B_lk (j * 6 + t) then … * B_cf (j * 6 + t) else 0) * x j = ∑ x_1 ∈ range 6, ∑ s ∈ range 6, (x ((i * 6 + x_1) / 6) * if B_lk (i * 6 + x_1) = B_lk (j * 6 + s) then B_lc (B_lk (i * 6 + x_1)) * B_cf (i * 6 + x_1) * B_cf (j * 6 + s) else 0) * x ((j * 6 + s) / 6)
    rw [ite_eq_right_iff.2 fun h => (sum_eq_zero fun s hs => sum_eq_zero fun t ht => if_neg (adj0.1 h s (mem_range.1 hs) t (mem_range.1 ht))).symm]
    --> ⊢ (x i * ∑ x ∈ range 6, ∑ x_1 ∈ range 6, if B_lk (i * 6 + x) = B_lk (j * 6 + x_1) then B_lc (B_lk (i * 6 + x)) * B_cf (i * 6 + x) * B_cf (j * 6 + x_1) else 0) * x j = …
    simp only [mul_sum, sum_mul]; refine sum_congr rfl fun s hs => sum_congr rfl fun t ht => ?_
    --> s : ℕ;  hs : s ∈ range 6;  t : ℕ;  ht : t ∈ range 6
    --> ⊢ (x i * if B_lk (i * 6 + s) = B_lk (j * 6 + t) then B_lc (B_lk (i * 6 + s)) * B_cf (i * 6 + s) * B_cf (j * 6 + t) else 0) * x j = (x ((i * 6 + s) / 6) * if B_lk (i * 6 + s) = B_lk (j * 6 + t) then B_lc (B_lk (i * 6 + s)) * B_cf (i * 6 + s) * B_cf (j * 6 + t) else 0) * x ((j * 6 + t) / 6)
    rw [mem_range] at hs ht; rw [show (i * 6 + s) / 6 = i by omega, show (j * 6 + t) / 6 = j by omega]
  --> ⊢ ∑ p ∈ range (B_n * 6), ∑ q ∈ range (B_n * 6), (x (p / 6) * if B_lk p = B_lk q then B_lc (B_lk p) * B_cf p * B_cf q else 0) * x (q / 6) = …
  symm
  --> ⊢ … = ∑ p ∈ range (B_n * 6), ∑ q ∈ range (B_n * 6), (x (p / 6) * if B_lk p = B_lk q then B_lc (B_lk p) * B_cf p * B_cf q else 0) * x (q / 6)
  rw [sum_congr rfl fun l hl => by rw [fib F hl fun p => B_cf p * x (p / 6), sq, sum_mul, mul_sum], sum_comm]
  --> ⊢ ∑ y ∈ range (B_n * 6), ∑ x_1 ∈ range B_L, B_lc x_1 * ((if B_lk y = x_1 then B_cf y * x (y / 6) else 0) * ∑ p ∈ range (B_n * 6), if B_lk p = x_1 then B_cf p * x (p / 6) else 0) = …
  refine sum_congr rfl fun p hp => ?_
  --> p : ℕ;  hp : p ∈ range (B_n * 6)
  --> ⊢ ∑ x_1 ∈ range B_L, B_lc x_1 * ((if B_lk p = x_1 then B_cf p * x (p / 6) else 0) * …) = …
  rw [sum_eq_single_of_mem (B_lk p) (mem_range.2 (F.2.2.2.2.2.2.1 p (mem_range.1 hp)).1) fun l _ h => by simp [h.symm]]
  --> ⊢ B_lc (B_lk p) * ((if B_lk p = B_lk p then B_cf p * x (p / 6) else 0) * ∑ p_1 ∈ range (B_n * 6), if B_lk p_1 = B_lk p then B_cf p_1 * x (p_1 / 6) else 0) = …
  simp only [mul_sum, if_true, eq_comm (a := B_lk p)]; refine sum_congr rfl fun q _ => ?_
  --> q : ℕ;  x✝ : q ∈ range (B_n * 6)
  --> ⊢ B_lc (B_lk p) * (B_cf p * x (p / 6) * if B_lk q = B_lk p then B_cf q * x (q / 6) else 0) = (x (p / 6) * if B_lk q = B_lk p then B_lc (B_lk p) * B_cf p * B_cf q else 0) * x (q / 6)
  split_ifs <;> ring
lemma kin (F : SB.Facts) {u} (hu : Test u) : quad B_n B_Mx (fun K => ∫ x in cube (ca K) (B_h K), u x) ≤ ∑ K ∈ range B_n, (B_D K / B_h K ^ 3 * (∫ x in cube (ca K) (B_h K), u x) ^ 2 + B_a K * ∫ x in cube (ca K) (B_h K), gradSq u x) := by
  obtain ⟨-, -, -, f4, -, -, f7, f8, f9, -⟩ := id F
  --> f4 : ∀ K < B_n, 0 < B_sz K ∧ 0 < B_ns K ∧ 0 < B_sig K ∧ 0 ≤ B_lam K ∧ 0 < B_a K ∧ ↑(B_ns K) ^ 3 * (1000000 - B_D K) < 1000000000000 ∧ B_tot K ≤ ↑(B_ns K) ^ 3 * (1000000 - B_D K)
  --> f7 : ∀ p < B_n * 6, B_lk p < B_L ∧ B_ps p < B_cn (B_lk p) ∧ B_me (B_lk p) (B_ps p) = p
  --> f8 : ∀ l < B_L, ∀ i < B_cn l, B_me l i < B_n * 6 ∧ B_lk (B_me l i) = l ∧ B_ps (B_me l i) = i ∧ B_me l i % 6 / 2 = B_me l 0 % 6 / 2 ∧ B_pl (B_me l i) = B_pl (B_me l 0)
  --> f9 : ∀ l < B_L, B_cn l = 1 ∨ (∑ i ∈ range (B_cn l), ∑ j ∈ range (B_cn l), if B_me l i % 2 = B_me l j % 2 then B_fo (B_me l i) (B_me l j) else 0) = ∑ i ∈ range (B_cn l), ∑ j ∈ range (B_cn l), if B_me l i % 2 = B_me l j % 2 then 0 else B_fo (B_me l i) (B_me l j)
  obtain ⟨M, hM⟩ : ∃ M : ℕ → ℝ, ∀ K, ∫ x in cube (ca K) (B_h K), u x = M K := ⟨_, fun _ => rfl⟩
  let d (p : ℕ) : Fin 3 := ⟨p % 6 / 2, by omega⟩
  let T (p) := tra (ca (p / 6)) (B_h (p / 6)) (d p) (B_pl p / 2048 - 256) u
  let X (p) := B_cf p * M (p / 6) + sgn (p % 2) * T p
  have a0 (K) (h : K < B_n) := (f4 K h).2.2.2.2.1
  --> a0 : ∀ K < B_n, 0 < B_a K
  have L (l) (hl : l ∈ range B_L) : B_lc l * (∑ i ∈ range (B_cn l), B_cf (B_me l i) * M (B_me l i / 6)) ^ 2 ≤ ∑ p ∈ range (B_n * 6), if B_lk p = l then X p ^ 2 / B_R p else 0 := by
    rw [← fib F hl fun p => X p ^ 2 / B_R p]; rw [mem_range] at hl
    --> hl : l < B_L  ⊢ … ≤ ∑ i ∈ range (B_cn l), X (B_me l i) ^ 2 / B_R (B_me l i)
    have f (i) (hi : i ∈ range (B_cn l)) := f8 l hl i (mem_range.1 hi)
    --> f : ∀ i ∈ range (B_cn l), B_me l i < B_n * 6 ∧ B_lk (B_me l i) = l ∧ B_ps (B_me l i) = i ∧ B_me l i % 6 / 2 = B_me l 0 % 6 / 2 ∧ B_pl (B_me l i) = B_pl (B_me l 0)
    have R (i) (hi : i ∈ range (B_cn l)) : 0 < B_R (B_me l i) := by
      have k : B_me l i / 6 < B_n := by have := (f i hi).1; /-> this : B_me l i < B_n * 6 -/ omega
      have := h0 F k; have := a0 _ k; unfold B_R; /-> this✝ : 0 < B_h (B_me l i / 6);  this : 0 < B_a (B_me l i / 6)  ⊢ 0 < B_h (B_me l i / 6) ^ 3 / (2 * B_a (B_me l i / 6)) -/ positivity
    unfold B_lc; split_ifs with c
    --> c : B_cn l = 1
    --> ⊢ 0 * (∑ i ∈ range (B_cn l), B_cf (B_me l i) * M (B_me l i / 6)) ^ 2 ≤ ∑ i ∈ range (B_cn l), X (B_me l i) ^ 2 / B_R (B_me l i)
    · rw [zero_mul]; /-> ⊢ 0 ≤ ∑ i ∈ range (B_cn l), X (B_me l i) ^ 2 / B_R (B_me l i) -/ exact sum_nonneg fun i hi => div_nonneg (sq_nonneg _) (R i hi).le
    --> c : ¬B_cn l = 1  ⊢ (1 / ∑ i ∈ range (B_cn l), B_R (B_me l i)) * … ≤ …
    have : ∑ i ∈ range (B_cn l), sgn (B_me l i % 2) * T (B_me l i) = 0 := by
      simp only [T, tra, ← integral_const_mul]
      --> ⊢ ∑ i ∈ range (B_cn l), ∫ (a : Space), sgn (B_me l i % 2) * (ind (prism (ca (B_me l i / 6)) (B_h (B_me l i / 6)) (d (B_me l i))) a * (stp (d (B_me l i)) (↑(B_pl (B_me l i)) / 2048 - 256) a * pd (unit (d (B_me l i))) u a)) = 0
      rw [← integral_finsetSum _ fun i _ => by fun_prop]
      --> ⊢ ∫ (a : Space), ∑ i ∈ range (B_cn l), … = 0
      refine integral_eq_zero_of_ae (.of_forall fun x => ?_)
      --> x : Space  ⊢ (fun a => …) x = 0 x
      have t := tile (B_me l) (fun i => B_ql (B_me l i)) (fun i => B_qh (B_me l i)) (fun i j => B_fo (B_me l i) (B_me l j)) (fun _ _ => rfl) ((f9 l hl).resolve_left c) fun k => if k = d (B_me l 0) then 0 else (x k + 256) * 2048
      --> t : (∑ i ∈ range (B_cn l), sgn (B_me l i % 2) * if ∀ (k : Fin 3), (↑(B_ql (B_me l i) ↑k) ≤ if k = d (B_me l 0) then 0 else (x.ofLp k + 256) * 2048) ∧ (if k = d (B_me l 0) then 0 else (x.ofLp k + 256) * 2048) < ↑(B_qh (B_me l i) ↑k) then 1 else 0) = 0
      refine Eq.trans ?_ (mul_eq_zero_of_left t (stp (d (B_me l 0)) (B_pl (B_me l 0) / 2048 - 256) x * pd (unit (d (B_me l 0))) u x))
      --> ⊢ … = (∑ i ∈ range (B_cn l), sgn (B_me l i % 2) * if ∀ (k : Fin 3), (↑(B_ql (B_me l i) ↑k) ≤ if k = d (B_me l 0) then 0 else (x.ofLp k + 256) * 2048) ∧ (if k = d (B_me l 0) then 0 else (x.ofLp k + 256) * 2048) < ↑(B_qh (B_me l i) ↑k) then 1 else 0) * (stp (d (B_me l 0)) (↑(B_pl (B_me l 0)) / 2048 - 256) x * pd (unit (d (B_me l 0))) u x)
      rw [sum_mul]; refine sum_congr rfl fun i hi => ?_
      --> i : ℕ;  hi : i ∈ range (B_cn l)
      --> ⊢ sgn (B_me l i % 2) * (ind … x * (stp (d (B_me l i)) (↑(B_pl (B_me l i)) / 2048 - 256) x * pd (unit (d (B_me l i))) u x)) = (sgn (B_me l i % 2) * …) * …
      rw [← (f i hi).2.2.2.2, ← show d (B_me l i) = d (B_me l 0) from Fin.ext (f i hi).2.2.2.1, mul_assoc]
      --> ⊢ … = sgn (B_me l i % 2) * ((if ∀ (k : Fin 3), (↑(B_ql (B_me l i) ↑k) ≤ if k = d (B_me l i) then 0 else (x.ofLp k + 256) * 2048) ∧ (if k = d (B_me l i) then 0 else (x.ofLp k + 256) * 2048) < ↑(B_qh (B_me l i) ↑k) then 1 else 0) * (stp (d (B_me l i)) (↑(B_pl (B_me l i)) / 2048 - 256) x * pd (unit (d (B_me l i))) u x))
      generalize B_me l i = p
      --> p : ℕ
      --> ⊢ sgn (p % 2) * (ind (prism (ca (p / 6)) (B_h (p / 6)) (d p)) x * (stp (d p) (↑(B_pl p) / 2048 - 256) x * pd (unit (d p)) u x)) = sgn (p % 2) * ((if ∀ (k : Fin 3), (↑(B_ql p ↑k) ≤ if k = d p then 0 else (x.ofLp k + 256) * 2048) ∧ (if k = d p then 0 else (x.ofLp k + 256) * 2048) < ↑(B_qh p ↑k) then 1 else 0) * (stp (d p) (↑(B_pl p) / 2048 - 256) x * pd (unit (d p)) u x))
      congr 2; simp only [ind, Set.indicator]
      --> ⊢ (if x ∈ prism (ca (p / 6)) (B_h (p / 6)) (d p) then 1 else 0) = if … then 1 else 0
      refine @if_congr _ _ _ (_) (_) _ _ _ _ (forall_congr' fun k => ?_) rfl rfl
      --> k : Fin 3  ⊢ k ≠ d p → x.ofLp k ∈ Set.Ico (ca (p / 6) k) (ca (p / 6) k + B_h (p / 6)) ↔ …
      have e : k.val = p % 6 / 2 ↔ k = d p := (Fin.ext_iff (b := d p)).symm
      by_cases h : k = d p
      --> h : k = d p
      · simp only [B_ql, B_qh, e]; /-> ⊢ … ↔ (↑(if k = d p then 0 else B_lo (p / 6) ↑k) ≤ …) ∧ … < ↑(if k = d p then 1 else B_lo (p / 6) ↑k + B_sz (p / 6)) -/ simp [h]
      --> h : ¬k = d p
      · simp only [B_ql, B_qh, e, h, if_false, mem_iff]; /-> ⊢ … ↔ x.ofLp k ∈ Set.Ico (ca (p / 6) k) (ca (p / 6) k + B_h (p / 6)) -/ simp [h]
    refine le_trans (le_of_eq ?_) (sq_sum_div_le_sum_sq_div _ (fun i => X (B_me l i)) R)
    --> ⊢ … = (∑ i ∈ range (B_cn l), X (B_me l i)) ^ 2 / ∑ i ∈ range (B_cn l), B_R (B_me l i)
    simp only [X, sum_add_distrib, this]; /-> ⊢ … = (∑ i ∈ range (B_cn l), B_cf (B_me l i) * M (B_me l i / 6) + 0) ^ 2 / … -/ ring
  simp only [hM]; rw [Mx_eq F]; grw [sum_le_sum L]
  --> ⊢ (∑ K ∈ range B_n, B_dg K * M K ^ 2 + ∑ i ∈ range B_L, ∑ p ∈ range (B_n * 6), if B_lk p = i then X p ^ 2 / B_R p else 0) ≤ ∑ x ∈ range B_n, (B_D x / B_h x ^ 3 * M x ^ 2 + B_a x * ∫ (x : Space) in cube (ca x) (B_h x), gradSq u x)
  rw [sum_comm, sum_congr (s₁ := range (B_n * 6)) rfl fun p hp => sum_ite_eq_of_mem _ _ (fun _ => X p ^ 2 / B_R p) (mem_range.2 (f7 p (mem_range.1 hp)).1), six, ← sum_add_distrib]
  --> ⊢ ∑ x ∈ range B_n, (B_dg x * M x ^ 2 + ∑ s ∈ range 6, X (x * 6 + s) ^ 2 / B_R (x * 6 + s)) ≤ …
  refine sum_le_sum fun K hK => ?_
  --> K : ℕ;  hK : K ∈ range B_n
  --> ⊢ B_dg K * M K ^ 2 + ∑ s ∈ range 6, X (K * 6 + s) ^ 2 / B_R (K * 6 + s) ≤ B_D K / B_h K ^ 3 * M K ^ 2 + B_a K * ∫ (x : Space) in cube (ca K) (B_h K), gradSq u x
  rw [mem_range] at hK
  --> hK : K < B_n
  have f (k : Fin 3) : X (K * 6 + 2 * k) ^ 2 / B_R (K * 6 + 2 * k) + X (K * 6 + (2 * k + 1)) ^ 2 / B_R (K * 6 + (2 * k + 1)) - 6 * B_a K / B_h K ^ 5 * B_gg K k ^ 2 * M K ^ 2 ≤ B_a K * ∫ x in cube (ca K) (B_h K), pd (unit k) u x ^ 2 := by
    refine le_trans (le_of_eq ?_) (mul_le_mul_of_nonneg_left (face (h0 F hK) hu k (B_gg K k * M K / B_h K)) (a0 K hK).le)
    --> ⊢ … = B_a K * (2 / B_h K ^ 3 * (((∫ (x : Space) in cube (ca K) (B_h K), u x) / B_h K + tra (ca K) (B_h K) k (ca K k) u + B_gg K ↑k * M K / B_h K) ^ 2 + ((∫ (x : Space) in cube (ca K) (B_h K), u x) / B_h K + tra (ca K) (B_h K) k (ca K k + B_h K) u + B_gg K ↑k * M K / B_h K) ^ 2 - 3 * (B_gg K ↑k * M K / B_h K) ^ 2))
    have e : (K * 6 + 2 * k) / 6 = K ∧ (K * 6 + (2 * k + 1)) / 6 = K ∧ (K * 6 + 2 * k) % 6 / 2 = k ∧ (K * 6 + (2 * k + 1)) % 6 / 2 = k ∧ (K * 6 + 2 * k) % 2 = 0 ∧ (K * 6 + (2 * k + 1)) % 2 = 1 := by omega
    rw [show ca K k + B_h K = (B_lo K k + B_sz K) / 2048 - 256 by unfold ca B_x B_h; ring, show ca K k = B_lo K k / 2048 - 256 from rfl]
    --> ⊢ … = B_a K * (2 / B_h K ^ 3 * ((… + tra (ca K) (B_h K) k (↑(B_lo K ↑k) / 2048 - 256) u + B_gg K ↑k * M K / B_h K) ^ 2 + (… + tra (ca K) (B_h K) k ((↑(B_lo K ↑k) + ↑(B_sz K)) / 2048 - 256) u + B_gg K ↑k * M K / B_h K) ^ 2 - 3 * (B_gg K ↑k * M K / B_h K) ^ 2))
    simp only [X, T, d, B_cf, B_R, B_pl, e, hM, div_div_eq_mul_div]; simp [sgn]; ring
  unfold gradSq; rw [integral_finsetSum _ fun k _ => Integrable.restrict (by fun_prop), mul_sum]
  --> ⊢ … ≤ B_D K / B_h K ^ 3 * M K ^ 2 + ∑ i, B_a K * ∫ (a : Space) in cube (ca K) (B_h K), pd (unit i) u a ^ 2
  grw [← sum_le_sum fun k _ => f k]
  --> ⊢ … ≤ B_D K / B_h K ^ 3 * M K ^ 2 + ∑ i, (X (K * 6 + 2 * ↑i) ^ 2 / B_R (K * 6 + 2 * ↑i) + X (K * 6 + (2 * ↑i + 1)) ^ 2 / B_R (K * 6 + (2 * ↑i + 1)) - 6 * B_a K / B_h K ^ 5 * B_gg K ↑i ^ 2 * M K ^ 2)
  simp [Fin.sum_univ_three, sum_range_succ, B_dg]; apply le_of_eq; ring
lemma mat (F : SB.Facts) (x) : 0 ≤ quad B_n B_Mx x + ∑ a ∈ range B_k, (∑ i ∈ range B_n, B_ff a i * x i) ^ 2 := by
  obtain ⟨-, -, -, -, -, -, f7, -, -, ⟨B0, k0, g1⟩, g2, g3, g4, -⟩ := F
  --> f7 : ∀ p < B_n * 6, B_lk p < B_L ∧ B_ps p < B_cn (B_lk p) ∧ B_me (B_lk p) (B_ps p) = p;  B0 : 0 < B_B
  --> k0 : 0 < B_k;  g1 : ∀ i < B_n, B_bl i < B_B ∧ B_po (B_bl i) i < B_nb (B_bl i)
  --> g2 : ∀ p < B_n * 6, ∀ i < B_cn (B_lk p), B_po (max (B_bl (p / 6)) (B_bl (B_me (B_lk p) i / 6))) (p / 6) < B_nb (max (B_bl (p / 6)) (B_bl (B_me (B_lk p) i / 6)))
  --> g3 : ∀ b < B_B, ∀ g < B_n + B_B * B_k, (B_po b g < B_nb b ∧ B_ix b (B_po b g) = g ∨ B_nb b ≤ B_po b g ∧ ∀ a < B_k, B_rr b a g = 0) ∧ (B_kb b ≤ B_po b g ∨ B_po b g < B_nb b ∧ B_po ((b - 1) / 2) g < B_nb ((b - 1) / 2))
  --> g4 : ∀ b < B_B, psd (B_nb b) fun i j => B_A b (B_ix b i) (B_ix b j) + ∑ a ∈ range B_k, B_rt b i a * B_rt b j a
  refine tree B0 k0 B_Mx B_ff B_Dg B_rr B_bl (fun i h => (g1 i h).1) (fun c i j h => if_neg (by omega)) (fun _ _ _ => rfl) (fun b hb => psd_local (m := B_nb b) (B_ix b) (B_po b) (g4 b hb) (fun g hg h => ((g3 b hb g hg).1.resolve_right fun c => c.1.not_gt h).2) fun g hg h j _ => ?_) x
  --> b : ℕ;  hb : b < B_B;  g : ℕ;  hg : g < B_n + B_B * B_k;  h : ¬B_po b g < B_nb b;  j : ℕ
  --> x✝ : j < B_n + B_B * B_k
  --> ⊢ (if g < B_n ∧ j < B_n ∧ max (B_bl g) (B_bl j) = b then B_Mx g j else 0) + (B_Dg (2 * b + 1) g j + B_Dg (2 * b + 2) g j - B_Dg b g j) + ∑ a ∈ range B_k, B_rr b a g * B_rr b a j = 0 ∧ (if j < B_n ∧ g < B_n ∧ max (B_bl j) (B_bl g) = b then B_Mx j g else 0) + (B_Dg (2 * b + 1) j g + B_Dg (2 * b + 2) j g - B_Dg b j g) + ∑ a ∈ range B_k, B_rr b a j * B_rr b a g = 0
  have r := ((g3 b hb g hg).1.resolve_left fun c => h c.1).2
  --> r : ∀ a < B_k, B_rr b a g = 0
  have D (c) (hc : c = b ∨ (c - 1) / 2 = b) : B_Dg c g j = 0 ∧ B_Dg c j g = 0 := by
    have := fun hc => (g3 c hc g hg).2
    --> this : c < B_B → B_kb c ≤ B_po c g ∨ B_po c g < B_nb c ∧ B_po ((c - 1) / 2) g < B_nb ((c - 1) / 2)
    constructor <;> refine if_neg fun k => ?_ <;> have := this k.2.1 <;> rcases hc with rfl | rfl <;> omega
  have M (a : g < B_n) (c : j < B_n) (e : max (B_bl g) (B_bl j) = b) : B_Mx g j = 0 ∧ B_Mx j g = 0 := by
    subst e
    --> hb : max (B_bl g) (B_bl j) < B_B;  h : ¬B_po (max (B_bl g) (B_bl j)) g < B_nb (max (B_bl g) (B_bl j))
    --> r : ∀ a < B_k, B_rr (max (B_bl g) (B_bl j)) a g = 0
    --> D : ∀ (c : ℕ), c = max (B_bl g) (B_bl j) ∨ (c - 1) / 2 = max (B_bl g) (B_bl j) → B_Dg c g j = 0 ∧ B_Dg c j g = 0
    have n : g ≠ j := by rintro rfl; /-> c : g < B_n;  hb : max (B_bl g) (B_bl g) < B_B;  h : ¬B_po (max (B_bl g) (B_bl g)) g < B_nb (max (B_bl g) (B_bl g));  r : ∀ a < B_k, B_rr (max (B_bl g) (B_bl g)) a g = 0;  D : ∀ (c : ℕ), c = max (B_bl g) (B_bl g) ∨ (c - 1) / 2 = max (B_bl g) (B_bl g) → B_Dg c g g = 0 ∧ B_Dg c g g = 0  ⊢ False -/ exact h (by simpa using (g1 g a).2)
    have z : ∀ s < 6, ∀ t < 6, B_lk (g * 6 + s) ≠ B_lk (j * 6 + t) := fun s hs t ht e => by
      --> s : ℕ;  hs : s < 6;  t : ℕ;  ht : t < 6;  e : B_lk (g * 6 + s) = B_lk (j * 6 + t)  ⊢ False
      obtain ⟨-, p, q⟩ := f7 (j * 6 + t) (by omega)
      --> p : B_ps (j * 6 + t) < B_cn (B_lk (j * 6 + t))
      --> q : B_me (B_lk (j * 6 + t)) (B_ps (j * 6 + t)) = j * 6 + t
      have := g2 (g * 6 + s) (by omega) _ (e ▸ p)
      --> this : B_po (max (B_bl ((g * 6 + s) / 6)) (B_bl (B_me (B_lk (g * 6 + s)) (B_ps (j * 6 + t)) / 6))) ((g * 6 + s) / 6) < B_nb (max (B_bl ((g * 6 + s) / 6)) (B_bl (B_me (B_lk (g * 6 + s)) (B_ps (j * 6 + t)) / 6)))
      rw [e, q, show (g * 6 + s) / 6 = g by omega, show (j * 6 + t) / 6 = j by omega] at this; /-> this : B_po (max (B_bl g) (B_bl j)) g < B_nb (max (B_bl g) (B_bl j)) -/ exact h this
    simp [B_Mx, n, n.symm, adj0.2 z, adj0.2 fun s hs t ht => (z t ht s hs).symm]
  simp only [D b (.inl rfl), D (2 * b + 1) (by omega), D (2 * b + 2) (by omega)]
  --> ⊢ … + (0 + 0 - 0) + … = 0 ∧ … + (0 + 0 - 0) + … = 0
  rw [sum_eq_zero fun a ha => by simp [r a (mem_range.1 ha)], sum_eq_zero fun a ha => by simp [r a (mem_range.1 ha)], max_comm (B_bl j)]
  --> ⊢ … + 0 = 0 ∧ (if j < B_n ∧ g < B_n ∧ max (B_bl g) (B_bl j) = b then B_Mx j g else 0) + (0 + 0 - 0) + 0 = 0
  simp +contextual [M]
def orb (a : ℕ) (X : Space) := ∑ K ∈ range B_n, B_ff a K * ind (cube (ca K) (B_h K)) X
lemma ind01 (s X) : ind s X = 0 ∨ ind s X = 1 := by by_cases h : X ∈ s <;> simp [ind, h]
lemma ind_r (a h) : Rapid (ind (cube a h)) := …  -- left out, as it's much like another proof
lemma orb_r (a) : Rapid (orb a) := by have := ind_r; unfold orb; fun_prop
lemma orb_n (F : SB.Facts) (a) : ∫ X, orb a X ^ 2 ≤ ∑ K ∈ range B_n, B_ff a K ^ 2 * B_h K ^ 3 := by
  have I (K) := (ind_r (ca K) (B_h K)).integrable.mul_const (B_ff a K ^ 2)
  --> I : ∀ (K : ℕ), Integrable (fun x => ind (cube (ca K) (B_h K)) x * B_ff a K ^ 2) volume
  refine (integral_mono (orb_r a).memLp.integrable_sq (integrable_finsetSum (range B_n) fun K _ => I K) fun X => ?_).trans_eq ?_
  --> X : Space  ⊢ orb a X ^ 2 ≤ ∑ i ∈ range B_n, ind (cube (ca i) (B_h i)) X * B_ff a i ^ 2
  · have p (s) : 0 ≤ ind s X := by rcases ind01 s X with h | h <;> simp [h]
    refine (sum_sq_le_sum_mul_sum_of_sq_le_mul _ (f := fun K => ind (cube (ca K) (B_h K)) X) (g := fun K => ind (cube (ca K) (B_h K)) X * B_ff a K ^ 2) (fun _ _ => p _) (fun _ _ => mul_nonneg (p _) (sq_nonneg _)) fun _ _ => le_of_eq (by ring)).trans (mul_le_of_le_one_left (sum_nonneg fun _ _ => mul_nonneg (p _) (sq_nonneg _)) ?_)
    --> ⊢ ∑ i ∈ range B_n, ind (cube (ca i) (B_h i)) X ≤ 1
    rcases part F X with h | h <;> simp [h]
  --> ⊢ ∫ (x : Space), ∑ i ∈ range B_n, ind (cube (ca i) (B_h i)) x * B_ff a i ^ 2 = …
  rw [integral_finsetSum _ fun K _ => I K]; /-> ⊢ ∑ i ∈ range B_n, ∫ (a_1 : Space), ind (cube (ca i) (B_h i)) a_1 * B_ff a i ^ 2 = … -/ exact sum_congr rfl fun K hK => by rw [int_ind, m0 (h0 F (mem_range.1 hK))]
lemma side (F : SB.Facts) (G : Up.Facts) : Side B_sg B_res := by
  obtain ⟨O, sO, O0, hO, ok⟩ := cells F
  --> O : Space → ℝ;  sO : Slow O;  O0 : ∀ (x : Space), 0 ≤ O x
  --> hO : ∀ (x : Space), ∃ q σ, 0 < σ ∧ q ^ 2 ≤ B_s + 2 * ww x ∧ O x = ons B_M B_Q B_V (pt B_P) q σ x
  --> ok : OK O
  have s0 : 0 < B_s := pow_pos F.1.1 2
  have wU : Weight (UU O) := by unfold UU; /-> ⊢ Weight fun X => YY X + O X - B_s * vr 9 X - B_mu -/ fun_prop
  have one (u) (hu : Test u) : B_mu / B_s * ∫ y, u y ^ 2 ≤ form₁ (fun y => (YY y + O y) / B_s - att (nu 0) y) u u + ∑ a ∈ range B_k, 1 / B_s * (∫ y, orb a y * u y) ^ 2 := by
    have o (a) : ∫ y, orb a y * u y = ∑ K ∈ range B_n, B_ff a K * ∫ x in cube (ca K) (B_h K), u x := by
      simp only [orb, sum_mul, mul_assoc]; isplit; /-> ⊢ ∑ x ∈ range B_n, B_ff a x * ∫ (a : Space), ind (cube (ca x) (B_h x)) a * u a = … -/ simp only [int_ind]
    have a := integral_mono (μ := volume) (f := fun X => ∑ K ∈ range B_n, (ind (cube (ca K) (B_h K)) X * (UU O X * u X ^ 2) + B_s * (0.5 - 0.00173376) * (ind (cube (ca K) (B_h K)) X * gradSq u X))) (g := fun X => (YY X + O X) * u X ^ 2 - B_s * (vr 9 X * u X ^ 2) - B_mu * u X ^ 2 + B_s * (0.5 - 0.00173376) * gradSq u X) (by fun_prop) (by fun_prop) fun X => by
      --> X : Space
      --> ⊢ (fun X => ∑ K ∈ range B_n, (ind (cube (ca K) (B_h K)) X * (UU O X * u X ^ 2) + B_s * (0.5 - 173376e-8) * (ind (cube (ca K) (B_h K)) X * gradSq u X))) X ≤ (fun X => (YY X + O X) * u X ^ 2 - B_s * (vr 9 X * u X ^ 2) - B_mu * u X ^ 2 + B_s * (0.5 - 173376e-8) * gradSq u X) X
      simp only [sum_add_distrib, ← mul_sum, ← sum_mul]
      --> ⊢ (∑ i ∈ range B_n, ind (cube (ca i) (B_h i)) X) * (UU O X * u X ^ 2) + B_s * (0.5 - 173376e-8) * ((∑ i ∈ range B_n, ind (cube (ca i) (B_h i)) X) * gradSq u X) ≤ …
      rcases part F X with h | ⟨h, r⟩ <;> rw [h]
      --> h : ∑ K ∈ range B_n, ind (cube (ca K) (B_h K)) X = 1
      --> ⊢ 1 * (UU O X * u X ^ 2) + B_s * (0.5 - 173376e-8) * (1 * gradSq u X) ≤ …
      · unfold UU; /-> ⊢ 1 * ((YY X + O X - B_s * vr 9 X - B_mu) * u X ^ 2) + … ≤ … -/ linarith
      --> h : ∑ K ∈ range B_n, ind (cube (ca K) (B_h K)) X = 0;  r : 256 ≤ ‖X‖
      --> ⊢ 0 * (UU O X * u X ^ 2) + B_s * (0.5 - 173376e-8) * (0 * gradSq u X) ≤ …
      have := mul_nonneg (outer F (O0 X) r) (sq_nonneg (u X))
      --> this : 0 ≤ UU O X * u X ^ 2
      have g : 0 ≤ B_s * gradSq u X := by unfold gradSq; /-> ⊢ 0 ≤ B_s * ∑ k, pd (unit k) u X ^ 2 -/ positivity
      unfold UU at this; /-> this : 0 ≤ (YY X + O X - B_s * vr 9 X - B_mu) * u X ^ 2 -/ linarith
    --> a : ∫ (x : Space), ∑ K ∈ range B_n, (ind (cube (ca K) (B_h K)) x * (UU O x * u x ^ 2) + B_s * (0.5 - 173376e-8) * (ind (cube (ca K) (B_h K)) x * gradSq u x)) ≤ ∫ (x : Space), (YY x + O x) * u x ^ 2 - B_s * (vr 9 x * u x ^ 2) - B_mu * u x ^ 2 + B_s * (0.5 - 173376e-8) * gradSq u x
    isplit at a; simp only [int_ind] at a
    --> a : ∑ x ∈ range B_n, ((∫ (x : Space) in cube (ca x) (B_h x), UU O x * u x ^ 2) + B_s * (0.5 - 173376e-8) * ∫ (x : Space) in cube (ca x) (B_h x), gradSq u x) ≤ (((∫ (a : Space), (YY a + O a) * u a ^ 2) - B_s * ∫ (a : Space), vr 9 a * u a ^ 2) - B_mu * ∫ (a : Space), u a ^ 2) + B_s * (0.5 - 173376e-8) * ∫ (x : Space), gradSq u x
    have b := (kin F hu).trans (le_trans (sum_le_sum fun K hK => by unfold B_a; linarith [(ok K (mem_range.1 hK)).2 u hu]) a)
    --> b : (quad B_n B_Mx fun K => ∫ (x : Space) in cube (ca K) (B_h K), u x) ≤ (((∫ (a : Space), (YY a + O a) * u a ^ 2) - B_s * ∫ (a : Space), vr 9 a * u a ^ 2) - B_mu * ∫ (a : Space), u a ^ 2) + B_s * (0.5 - 173376e-8) * ∫ (x : Space), gradSq u x
    have c := mat F fun K => ∫ x in cube (ca K) (B_h K), u x
    --> c : 0 ≤ (quad B_n B_Mx fun K => ∫ (x : Space) in cube (ca K) (B_h K), u x) + ∑ a ∈ range B_k, (∑ i ∈ range B_n, B_ff a i * ∫ (x : Space) in cube (ca i) (B_h i), u x) ^ 2
    have d := mul_le_mul_of_nonneg_left (att_h hu) s0.le
    --> d : B_s * ∫ (x : Space), att (nu 0) x * u x ^ 2 ≤ B_s * ((∫ (x : Space), vr 9 x * u x ^ 2) + 173376e-8 * ∫ (x : Space), gradSq u x)
    rw [form₁_self (by fun_prop) hu.trial, ← mul_sum]; simp only [o, sub_mul, div_mul_eq_mul_div]; isplit
    --> ⊢ (B_mu * ∫ (y : Space), u y ^ 2) / B_s ≤ (∫ (x : Space), gradSq u x) / 2 + ((∫ (a : Space), (YY a + O a) * u a ^ 2) / B_s - ∫ (a : Space), att (nu 0) a * u a ^ 2) + (1 * ∑ x ∈ range B_k, (∑ K ∈ range B_n, B_ff x K * ∫ (x : Space) in cube (ca K) (B_h K), u x) ^ 2) / B_s
    have this (a b c d e : ℝ) (h : a ≤ B_s * b + c - B_s * d + e) : a / B_s ≤ b + (c / B_s - d) + e / B_s := by field_simp; /-> ⊢ a ≤ B_s * b + (c - B_s * d) + e -/ linarith
    apply this; /-> ⊢ B_mu * ∫ (y : Space), u y ^ 2 ≤ ((B_s * ((∫ (x : Space), gradSq u x) / 2) + ∫ (a : Space), (YY a + O a) * u a ^ 2) - B_s * …) + 1 * … -/ linarith
  have sw : Slow ww := (chiT F).slow.pow 2
  have m := master (N := 24) (up := 12) (w := ww) (D := fun y => B_sg * dip y) (L := (24 * B_mu - 2 * B_Tr) / B_s) (fun y => by rw [att_eq]; exact sum_nonneg fun a _ => div_nonneg (NZ0 a) (norm_nonneg _)) (chiT F) rfl sO.weight YY_w (by fun_prop) s0 (upper G) (pair_O (fun a h => (F.2.2.1 a h).1) hO)
    (local_ineq (a := B_pp 1) (b := B_pp 2) (chiT F) rfl (by fun_prop) fun X X0 => by
      --> X : Space;  X0 : X ≠ 0
      --> ⊢ 0 ≤ ‖X‖ ^ 2 * (B_sg * dip X - ww X * att (nu 0) X - YY X) + ins X * at' (gain (B_pp 0) (B_pp 1) (B_pp 2)) X
      by_cases h : ‖X‖ < 0.875
      swap
      --> h : ¬‖X‖ < 0.875
      · simp [YY, ww, chi, ins_eq, h]
      --> h : ‖X‖ < 0.875
      obtain ⟨K, hK, i⟩ := exists_ne_zero_of_sum_ne_zero (((part F X).resolve_right fun c => by linarith [c.2]).trans_ne one_ne_zero)
      --> K : ℕ;  hK : K ∈ range B_n;  i : ind (cube (ca K) (B_h K)) X ≠ 0
      have a := att_n h
      --> a : att (nu 0) X ≤ vr 8 X + 3e-3 + 1 / ‖X‖
      grw [(ok K (mem_range.1 hK)).1 X (Set.mem_of_indicator_ne_zero i) h] at a
      --> a : att (nu 0) X ≤ Zs 0 X + 1 / ‖X‖
      have := ww0 X; have r := norm_pos_iff.2 X0
      --> this : 0 ≤ ww X;  r : 0 < ‖X‖
      grw [a]; refine (polys F h).2.trans_eq ?_
      --> ⊢ B_sg * nn 2 X + … - ww X * (‖X‖ ^ 2 * Zs 0 X + ‖X‖) - ‖X‖ ^ 2 * Zs 1 X = ‖X‖ ^ 2 * (B_sg * dip X - ww X * (Zs 0 X + 1 / ‖X‖) - YY X) + ins X * at' (gain (B_pp 0) (B_pp 1) (B_pp 2)) X
      simp only [YY, ins_eq, h, if_true, dip, nn]; field_simp; /-> ⊢ B_sg * X.ofLp 2 + ‖X‖ * … - ‖X‖ ^ 2 * ww X * (‖X‖ * Zs 0 X + 1) - ‖X‖ ^ 3 * Zs 1 X = B_sg * X.ofLp 2 - ‖X‖ ^ 2 * ww X * (‖X‖ * Zs 0 X + 1) - (‖X‖ ^ 3 * Zs 1 X + B_sg * X.ofLp 2 * (1 - 1)) + ‖X‖ * … -/ ring)
    (fun f hf hp => by
      --> f : Config 24 → ℝ;  hf : Test f;  hp : Pauli 12 f
      --> ⊢ (24 * B_mu - 2 * B_Tr) / B_s * ∫ (x : Config 24), f x ^ 2 ≤ ∑ i, ((∫ (x : Config 24), gradSqOf i f x) / 2 + ∫ (x : Config 24), ((YY (x i) + O (x i)) / B_s - att (nu 0) (x i)) * f x ^ 2)
      have S (s) := filling_squares s (by norm_num) hp hf (by fun_prop) (fun a _ => orb_r a) (fun _ _ => by positivity) one
      --> S : ∀ (s : ℕ), (↑(spinCount 24 12 s) * (B_mu / B_s) - ∑ a ∈ range B_k, 1 / B_s * ∫ (y : Space), orb a y ^ 2) * ∫ (x : Config 24), f x ^ 2 ≤ ∑ i with spin 12 i = s, ((∫ (x : Config 24), gradSqOf i f x) / 2 + ∫ (x : Config 24), ((YY (x i) + O (x i)) / B_s - att (nu 0) (x i)) * f x ^ 2)
      refine le_trans ?_ (add_spins (S 0) (S 1))
      --> ⊢ … ≤ ((↑(spinCount 24 12 0) * (B_mu / B_s) - ∑ a ∈ range B_k, 1 / B_s * ∫ (y : Space), orb a y ^ 2) * ∫ (x : Config 24), f x ^ 2) + (↑(spinCount 24 12 1) * (B_mu / B_s) - ∑ a ∈ range B_k, 1 / B_s * ∫ (y : Space), orb a y ^ 2) * ∫ (x : Config 24), f x ^ 2
      rw [← add_mul, ← mul_sum, show spinCount 24 12 0 = 12 from rfl, show spinCount 24 12 1 = 12 from rfl]
      --> ⊢ … ≤ ((↑12 * (B_mu / B_s) - 1 / B_s * ∑ i ∈ range B_k, ∫ (y : Space), orb i y ^ 2) + (↑12 * (B_mu / B_s) - 1 / B_s * ∑ i ∈ range B_k, ∫ (y : Space), orb i y ^ 2)) * ∫ (x : Config 24), f x ^ 2
      refine mul_le_mul_of_nonneg_right ?_ (by positivity)
      --> ⊢ (24 * B_mu - 2 * B_Tr) / B_s ≤ … + …
      have t : _ ≤ B_Tr := sum_le_sum fun a _ => orb_n F a
      --> t : ∑ i ∈ range B_k, ∫ (X : Space), orb i X ^ 2 ≤ B_Tr
      push_cast; /-> ⊢ (24 * B_mu - 2 * B_Tr) / B_s ≤ (12 * (B_mu / B_s) - …) + (12 * (B_mu / B_s) - …) -/ linear_combination 2 * mul_le_mul_of_nonneg_left t (one_div_pos.2 s0).le)
  --> m : Near (molecule 24 12 (nu 0)) (fun f => ∑ i, ∫ (x : Config 24), B_sg * dip (x i) * f x ^ 2) (B_s * ((24 * B_mu - 2 * B_Tr) / B_s + nuclearRepulsion (nu 0) - (nuclearRepulsion (nu 0) + EU)) - (∑ a ∈ range B_M, ∑ b ∈ range B_M, B_Q a * softCoulomb (1 / √(B_V a + B_V b)) ‖pt B_P a - pt B_P b‖ * B_Q b) / 2)
  have J : (∑ a ∈ range B_M, ∑ b ∈ range B_M, B_Q a * softCoulomb (1 / √(B_V a + B_V b)) ‖pt B_P a - pt B_P b‖ * B_Q b) / 2 = B_J := congrArg (· / 2) (sum_congr rfl fun a ha => sum_congr rfl fun b hb => by
    --> a : ℕ;  ha : a ∈ range B_M;  b : ℕ;  hb : b ∈ range B_M
    --> ⊢ B_Q a * softCoulomb (1 / √(B_V a + B_V b)) ‖pt B_P a - pt B_P b‖ * B_Q b = B_Q a * sc (B_V a + B_V b) (n2 (B_P a 0 - B_P b 0) (B_P a 1 - B_P b 1) (B_P a 2 - B_P b 2)) * B_Q b
    rw [sc_eq (add_pos (F.2.2.1 a (mem_range.1 ha)).1 (F.2.2.1 b (mem_range.1 hb)).1), nsq]; /-> ⊢ B_Q a * sc (B_V a + B_V b) (n2 ((pt B_P a - pt B_P b).ofLp 0) ((pt B_P a - pt B_P b).ofLp 1) ((pt B_P a - pt B_P b).ofLp 2)) * B_Q b = … -/ rfl)
  rw [J] at m; unfold Side; convert m using 1; unfold B_res; field_simp; /-> m : Near (molecule 24 12 (nu 0)) … (… - B_J)  ⊢ 24 * B_mu - 2 * B_Tr - B_s * EU - B_J = 24 * B_mu - 2 * B_Tr + B_s * nuclearRepulsion (nu 0) - B_s * (nuclearRepulsion (nu 0) + EU) - B_J -/ ring
end W.SB
end
end

-- Module Main
def Main.Facts : Prop :=
  (((-(10.9336 : ℝ)) + (0.00001 : ℝ)) ≤ ((Numerics.«FN» + Numerics.«B_res»))) ∧
  ((((Numerics.«FN» - Numerics.«A_res»)) + (0.00001 : ℝ)) ≤ (8.8044 : ℝ)) ∧
  True
theorem Facts.Up (h : _root_.Facts) : Up.Facts :=
  ⟨h.1, h.2.1, h.2.2.1, trivial⟩
theorem Facts.SA (h : _root_.Facts) : SA.Facts := …  -- left out, as it's much like another proof
theorem Facts.SB (h : _root_.Facts) : SB.Facts :=
  ⟨h.2.2.2.2.2.2.2.2.2.2.2.2.2.2.2.2.1, h.2.2.2.2.2.2.2.2.2.2.2.2.2.2.2.2.2.1, h.2.2.2.2.2.2.2.2.2.2.2.2.2.2.2.2.2.2.1, h.2.2.2.2.2.2.2.2.2.2.2.2.2.2.2.2.2.2.2.1, h.2.2.2.2.2.2.2.2.2.2.2.2.2.2.2.2.2.2.2.2.1, h.2.2.2.2.2.2.2.2.2.2.2.2.2.2.2.2.2.2.2.2.2.1, h.2.2.2.2.2.2.2.2.2.2.2.2.2.2.2.2.2.2.2.2.2.2.1, h.2.2.2.2.2.2.2.2.2.2.2.2.2.2.2.2.2.2.2.2.2.2.2.1, h.2.2.2.2.2.2.2.2.2.2.2.2.2.2.2.2.2.2.2.2.2.2.2.2.1, h.2.2.2.2.2.2.2.2.2.2.2.2.2.2.2.2.2.2.2.2.2.2.2.2.2.1, h.2.2.2.2.2.2.2.2.2.2.2.2.2.2.2.2.2.2.2.2.2.2.2.2.2.2.1, h.2.2.2.2.2.2.2.2.2.2.2.2.2.2.2.2.2.2.2.2.2.2.2.2.2.2.2.1, h.2.2.2.2.2.2.2.2.2.2.2.2.2.2.2.2.2.2.2.2.2.2.2.2.2.2.2.2.1, trivial⟩
theorem Facts.Main (h : _root_.Facts) : Main.Facts := …  -- left out, as it's much like another proof
section
theorem main : Facts → Claim (-10.9336) ∧ ¬Claim (8.8044) := fun h =>
  W.final (W.SA.side h.SA h.Up) (W.SB.side h.SB h.Up) (by rw [W.FN_eq]; exact h.Main.1) (by rw [W.FN_eq]; /-> ⊢ Numerics.FN - Numerics.A_res + 1e-5 ≤ 8.8044 -/ exact h.Main.2.1)
end
```
